# One positive pion, two negative kaons and one triton: energy: bounds proved in Lean

## Problem

I want rigorous lower and upper bounds on the ground-state energy of one positive pion, two negative kaons and one triton, in hartree. The Hamiltonian is the nonrelativistic Coulomb one for point charges, with no other interaction. All the particles move, and the Lean file below gives their masses in electron masses. Each negative kaon is a boson of spin 0.

## Result

The exact value is between -539.2145140507 and -539.2141935666. The bounds differ by 5.9e-7 of the size of the lower one.

## The claim in Lean 4

```lean
import Mathlib

open MeasureTheory

abbrev Space := EuclideanSpace ℝ (Fin 3)

/-- `N` quantum particles: their masses, their potential energy, and a condition on their wave function. -/
structure Particles (N : ℕ) where
  mass : Fin N → ℝ
  potential : (Fin N → Space) → ℝ
  Allowed : ((Fin N → Space) → ℝ) → Prop

def Particles.IsState {N : ℕ} (S : Particles N) (ψ : (Fin N → Space) → ℝ) : Prop :=
  ContDiff ℝ (⊤ : ℕ∞) ψ ∧ HasCompactSupport ψ ∧ S.Allowed ψ ∧ ∫ x, ψ x ^ 2 = 1

noncomputable def kinetic {N : ℕ} (mass : Fin N → ℝ) (ψ : (Fin N → Space) → ℝ)
    (x : Fin N → Space) : ℝ :=
  ∑ i, ∑ k, fderiv ℝ ψ x (Pi.single i (EuclideanSpace.single k 1)) ^ 2 / (2 * mass i)

noncomputable def Particles.energy {N : ℕ} (S : Particles N) (ψ : (Fin N → Space) → ℝ) : ℝ :=
  ∫ x, (kinetic S.mass ψ x + S.potential x * ψ x ^ 2)

noncomputable def Particles.groundEnergy {N : ℕ} (S : Particles N) : ℝ :=
  sInf (S.energy '' {ψ | S.IsState ψ})

/-- The Pauli principle for electrons, of which the first `up` have spin up and the rest spin down. -/
def Pauli {N : ℕ} (up : ℕ) (ψ : (Fin N → Space) → ℝ) : Prop :=
  ∀ i j : Fin N, i ≠ j → (i.val < up ↔ j.val < up) → ∀ x, ψ (x ∘ Equiv.swap i j) = -ψ x

/-- The Coulomb energy of electrons at `x`, among nuclei given as (charge, position). -/
noncomputable def coulomb {N : ℕ} (nuclei : List (ℝ × Space)) (x : Fin N → Space) : ℝ :=
  ∑ i, ((∑ j ∈ Finset.Iio i, 1 / ‖x i - x j‖) - (nuclei.map fun n => n.1 / ‖x i - n.2‖).sum)

/-- The Coulomb repulsion of the nuclei, with each pair counted once. -/
noncomputable def nuclearRepulsion : List (ℝ × Space) → ℝ
  | [] => 0
  | n :: rest => (rest.map fun m => n.1 * m.1 / ‖n.2 - m.2‖).sum + nuclearRepulsion rest

/-- `N` electrons, `up` of them with spin up, among fixed nuclei. -/
noncomputable def molecule (N up : ℕ) (nuclei : List (ℝ × Space)) : Particles N where
  mass _ := 1
  potential x := coulomb nuclei x + nuclearRepulsion nuclei
  Allowed := Pauli up

/-- The same particles, with a further condition on their wave function. -/
def Particles.restrict {N : ℕ} (S : Particles N) (P : ((Fin N → Space) → ℝ) → Prop) : Particles N :=
  { S with Allowed := fun ψ => S.Allowed ψ ∧ P ψ }

/-- The same particles, with `V` added to their potential energy. -/
def Particles.perturb {N : ℕ} (S : Particles N) (V : (Fin N → Space) → ℝ) : Particles N :=
  { S with potential := fun x => S.potential x + V x }

/-- The energy levels, by the min-max principle. They are counted from 0, with multiplicity. -/
noncomputable def Particles.level {N : ℕ} (S : Particles N) (k : ℕ) : ℝ :=
  sInf {E | ∃ ψ : Fin (k + 1) → (Fin N → Space) → ℝ, ∀ c : Fin (k + 1) → ℝ, ∑ a, c a ^ 2 = 1 →
    S.IsState (∑ a, c a • ψ a) ∧ S.energy (∑ a, c a • ψ a) ≤ E}

noncomputable def mean {N : ℕ} (f ψ : (Fin N → Space) → ℝ) : ℝ :=
  ∫ x, f x * ψ x ^ 2

/-- The value of `A` in the ground state, or its least value if there are several: the lower limit of
`A ψ` as the energy of `ψ` tends to the lowest. -/
noncomputable def Particles.groundValue {N : ℕ} (S : Particles N) (A : ((Fin N → Space) → ℝ) → ℝ) : ℝ :=
  sSup {a | ∃ ε > 0, ∀ ψ, S.IsState ψ → S.energy ψ ≤ S.groundEnergy + ε → a ≤ A ψ}

/-- Moving point charges, among any fixed nuclei. Particles with the same label are identical and have
the same spin projection. They are bosons if that label is in `bosons`, and otherwise fermions. -/
noncomputable def moving (N : ℕ) (mass charge : Fin N → ℝ) (label : Fin N → ℕ) (bosons : List ℕ)
    (fixed : List (ℝ × Space)) : Particles N where
  mass := mass
  potential x := (∑ i, ((∑ j ∈ Finset.Iio i, charge i * charge j / ‖x i - x j‖) +
    (fixed.map fun n => charge i * n.1 / ‖x i - n.2‖).sum)) + nuclearRepulsion fixed
  Allowed ψ := ∀ i j, i ≠ j → label i = label j →
    ∀ x, ψ (x ∘ Equiv.swap i j) = if label i ∈ bosons then ψ x else -ψ x

noncomputable def particles : Particles 4 :=
  moving 4
    (mass := ![273.132, 966.1, 966.1, 5496.92154])
    (charge := ![1, -1, -1, 1])
    (label := ![0, 1, 1, 2])
    (bosons := [1]) (fixed := [])

noncomputable def quantity : ℝ :=
  particles.groundEnergy

def Claim (bound : ℝ) : Prop :=
  bound ≤ quantity
```

## Numerical facts

These assertions were checked in ball arithmetic. The proof assumes them, as the proposition `Facts` about exact real numbers, with their definitions in the namespace `Numerics`. A body of `...` stands for an array in the certificate.

```python
bits = 124
@table(43,10)
def ko(b: Nat, k: Nat) -> Nat:
    return 749913736//8**k%8 if b==0 else 455346970//8**k%8 if b==1 else 608701209//8**k%8 if b==2 else 158075665//8**k%8 if b==3 else 311429841//8**k%8 if b==4 else 749913736//8**k%8 if b==5 else 453024538//8**k%8 if b==6 else 749913736//8**k%8 if b==7 else 759733016//8**k%8 if b==8 else 7117584//8**k%8 if b==9 else 749913736//8**k%8 if b==10 else 313825488//8**k%8 if b==11 else 604056345//8**k%8 if b==12 else 757410584//8**k%8 if b==13 else 749913736//8**k%8 if b==14 else 749913736//8**k%8 if b==15 else 9513672//8**k%8 if b==16 else 162867400//8**k%8 if b==17 else 151108369//8**k%8 if b==18 else 2472720//8**k%8 if b==19 else 749913736//8**k%8 if b==20 else 749913736//8**k%8 if b==21 else 764525192//8**k%8 if b==22 else 615889032//8**k%8 if b==23 else 302140113//8**k%8 if b==24 else 749913736//8**k%8 if b==25 else 4868808//8**k%8 if b==26 else 762202760//8**k%8 if b==27 else 749913736//8**k%8 if b==28 else 464930440//8**k%8 if b==29 else 749913736//8**k%8 if b==30 else 304535760//8**k%8 if b==31 else 155900104//8**k%8 if b==32 else 611244168//8**k%8 if b==33 else 462608008//8**k%8 if b==34 else 749913736//8**k%8 if b==35 else 903305425//8**k%8 if b==36 else 903305424//8**k%8 if b==37 else 903305416//8**k%8 if b==38 else 903305352//8**k%8 if b==39 else 903304840//8**k%8 if b==40 else 886261384//8**k%8 if b==41 else 749913736//8**k%8 if b==42 else 0
def c7(p: Nat, v: Nat) -> Nat:
    return 294921//8**v%8 if p==0 else 266305//8**v%8 if p==1 else 37377//8**v%8 if p==2 else 36936//8**v%8 if p==3 else 266760//8**v%8 if p==4 else 295488//8**v%8 if p==5 else 0
def ci2(b: Nat, p: Nat) -> Nat:
    return 4753//8**p%8 if b==0 else 9289//8**p%8 if b==1 else 37968//8**p%8 if b==2 else 41608//8**p%8 if b==3 else 66114//8**p%8 if b==4 else 69642//8**p%8 if b==5 else 36946//8**p%8 if b==6 else 41482//8**p%8 if b==7 else 70161//8**p%8 if b==8 else 73801//8**p%8 if b==9 else 5256//8**p%8 if b==10 else 33921//8**p%8 if b==11 else 0
def shr(p: Nat, q: Nat) -> Nat:
    return 135680//8**q%8 if p==0 else 82944//8**q%8 if p==1 else 112640//8**q%8 if p==2 else 70417//8**q%8 if p==3 else 103137//8**q%8 if p==4 else 79060//8**q%8 if p==5 else 0
def snd(p: Nat) -> Nat:
    return 111825//8**p%8
def im(k: Nat) -> Real:
    return 821.686/273.132 if k==0 else 821.686/5496.92154 if k==3 else 0 if k==4 else 821.686/966.1
def gg(p: Nat, q: Nat) -> Real:
    return im(shr(p,p))+im(snd(p)) if p==q else im(shr(p,q))/2
def ci(c: Nat, k: Nat, p: Nat) -> Real:
    return (real(ci2(6*c+k,p))-1)/2
def chq(p: Nat) -> Real:
    return real(1) if p==2 or p==3 else -1
def var(c: Nat, k: Nat) -> Nat:
    return k if k<4 or c==1 else k+1
def al(v: Nat) -> Real: ...
def tc(v: Nat) -> Real: ...
def tp(v: Nat, j: Nat) -> Real: ...
def tu(v: Nat, j: Nat) -> Real: ...
def mx(v: Nat) -> Real: ...
def om() -> Real: ...
def sc() -> Real: ...
def rho() -> Real: ...
def f7(p: Nat, i6: Nat, i5: Nat, i4: Nat, i3: Nat, i2: Nat, i1: Nat, i0: Nat) -> Real: ...
def f6(c: Nat, p: Nat, i: Nat) -> Real: ...
def mR(k: Nat, l: Nat, i: Nat, a: Nat) -> Real:
    return real(1) if i==(1 if l==k else 0) else 0
def mU(l: Nat, i: Nat, a: Nat) -> Real:
    return real(1) if i==a else 0
def mZ(c: Nat, l: Nat, i: Nat, a: Nat) -> Real:
    return choose(4,i)*al(var(c,l))**i
@table(2,7,6,5,4)
def mF(c: Nat, k: Nat, l: Nat, i: Nat, a: Nat) -> Real:
    return ((real(a) if i==a-1 else 0)+((real(a)-3)*al(var(c,l)) if i==a else 0)) if l==k else ((real(1) if i==a else 0)+(al(var(c,l)) if i==a+1 else 0))
@table(7,64)
def T1(k: Nat, i: Nat) -> Real:
    return sum((0 if mR(k,5,(i%2),a5)==0 else mR(k,5,(i%2),a5)*sum((0 if mR(k,4,(i//2%2),a4)==0 else mR(k,4,(i//2%2),a4)*sum((0 if mR(k,3,(i//2//2%2),a3)==0 else mR(k,3,(i//2//2%2),a3)*sum((0 if mR(k,2,(i//2//2//2%2),a2)==0 else mR(k,2,(i//2//2//2%2),a2)*sum((0 if mR(k,1,(i//2//2//2//2%2),a1)==0 else mR(k,1,(i//2//2//2//2%2),a1)*sum((0 if mR(k,0,(i//2//2//2//2//2%2),a0)==0 else mR(k,0,(i//2//2//2//2//2%2),a0)*1) for a0 in range(1))) for a1 in range(1))) for a2 in range(1))) for a3 in range(1))) for a4 in range(1))) for a5 in range(1))
@table(2,7,64)
def R1(c: Nat, p: Nat, i: Nat) -> Real:
    return T1(6,i) if p==6 else sum(c7(p,var(c,k))*T1(k,i) for k in range(6))
@table(2,7,7,729)
def R2(c: Nat, p: Nat, q: Nat, i: Nat) -> Real:
    e0 = (i//3//3//3//3//3%3)
    e1 = (i//3//3//3//3%3)
    e2 = (i//3//3//3%3)
    e3 = (i//3//3%3)
    e4 = (i//3%3)
    e5 = (i%3)
    return sum((sum((sum((sum((sum((sum((R1(c,p,((((((0*2+a0)*2+a1)*2+a2)*2+a3)*2+a4)*2+a5))*R1(c,q,((((((0*2+(e0-a0))*2+(e1-a1))*2+(e2-a2))*2+(e3-a3))*2+(e4-a4))*2+(e5-a5))) if a0<=e0 and e0-a0<2 else 0) for a0 in range(2)) if a1<=e1 and e1-a1<2 else 0) for a1 in range(2)) if a2<=e2 and e2-a2<2 else 0) for a2 in range(2)) if a3<=e3 and e3-a3<2 else 0) for a3 in range(2)) if a4<=e4 and e4-a4<2 else 0) for a4 in range(2)) if a5<=e5 and e5-a5<2 else 0) for a5 in range(2))
@table(2,43,15625)
def R4(c: Nat, b: Nat, i: Nat) -> Real:
    e0 = (i//5//5//5//5//5%5)
    e1 = (i//5//5//5//5%5)
    e2 = (i//5//5//5%5)
    e3 = (i//5//5%5)
    e4 = (i//5%5)
    e5 = (i%5)
    return sum((sum((sum((sum((sum((sum((R2(c,ko(b,0),ko(b,1),((((((0*3+a0)*3+a1)*3+a2)*3+a3)*3+a4)*3+a5))*R2(c,ko(b,2),ko(b,3),((((((0*3+(e0-a0))*3+(e1-a1))*3+(e2-a2))*3+(e3-a3))*3+(e4-a4))*3+(e5-a5))) if a0<=e0 and e0-a0<3 else 0) for a0 in range(3)) if a1<=e1 and e1-a1<3 else 0) for a1 in range(3)) if a2<=e2 and e2-a2<3 else 0) for a2 in range(3)) if a3<=e3 and e3-a3<3 else 0) for a3 in range(3)) if a4<=e4 and e4-a4<3 else 0) for a4 in range(3)) if a5<=e5 and e5-a5<3 else 0) for a5 in range(3))
@table(2,43,729)
def RQ(c: Nat, b: Nat, i: Nat) -> Real:
    return R2(c,ko(b,4),ko(b,5),i)+R2(c,ko(b,6),ko(b,7),i)-R2(c,ko(b,8),ko(b,9),i)
def K7(c: Nat, b: Nat, i: Nat) -> Real:
    e0 = (i//7//7//7//7//7%7)
    e1 = (i//7//7//7//7%7)
    e2 = (i//7//7//7%7)
    e3 = (i//7//7%7)
    e4 = (i//7%7)
    e5 = (i%7)
    return sum((sum((sum((sum((sum((sum((RQ(c,b,((((((0*3+a0)*3+a1)*3+a2)*3+a3)*3+a4)*3+a5))*R4(c,b,((((((0*5+(e0-a0))*5+(e1-a1))*5+(e2-a2))*5+(e3-a3))*5+(e4-a4))*5+(e5-a5))) if a0<=e0 and e0-a0<5 else 0) for a0 in range(min(3,2-a5-a4-a3-a2-a1+1))) if a1<=e1 and e1-a1<5 else 0) for a1 in range(min(3,2-a5-a4-a3-a2+1))) if a2<=e2 and e2-a2<5 else 0) for a2 in range(min(3,2-a5-a4-a3+1))) if a3<=e3 and e3-a3<5 else 0) for a3 in range(min(3,2-a5-a4+1))) if a4<=e4 and e4-a4<5 else 0) for a4 in range(min(3,2-a5+1))) if a5<=e5 and e5-a5<5 else 0) for a5 in range(min(3,2+1)))
def K5(c: Nat, b: Nat, i: Nat) -> Real: ...
def nz(c: Nat, h: Nat, i: Nat) -> Nat: ...
def KU(c: Nat, b: Nat, i: Nat) -> Real:
    return sum((0 if mU(5,(i%7),a5)==0 else mU(5,(i%7),a5)*sum((0 if mU(4,(i//7%7),a4)==0 else mU(4,(i//7%7),a4)*sum((0 if mU(3,(i//7//7%7),a3)==0 else mU(3,(i//7//7%7),a3)*sum((0 if mU(2,(i//7//7//7%7),a2)==0 else mU(2,(i//7//7//7%7),a2)*sum((0 if mU(1,(i//7//7//7//7%7),a1)==0 else mU(1,(i//7//7//7//7%7),a1)*sum((0 if mU(0,(i//7//7//7//7//7%7),a0)==0 else mU(0,(i//7//7//7//7//7%7),a0)*K5(c,b,((((((0*5+a0)*5+a1)*5+a2)*5+a3)*5+a4)*5+a5))) for a0 in range(5))) for a1 in range(5))) for a2 in range(5))) for a3 in range(5))) for a4 in range(5))) for a5 in range(5))
assert all(K7(c,b,i)==KU(c,b,i) for c in range(2) for b in range(43) for i in range(117649))
assert all(0<nz(c,1 if 36<=b and b<42 else 0,i) or K5(c,b,i)==0 for c in range(2) for b in range(43) for i in range(15625))
@table(2,15625)
def Z4(c: Nat, i: Nat) -> Real:
    return sum((0 if mZ(c,5,(i%5),a5)==0 else mZ(c,5,(i%5),a5)*sum((0 if mZ(c,4,(i//5%5),a4)==0 else mZ(c,4,(i//5%5),a4)*sum((0 if mZ(c,3,(i//5//5%5),a3)==0 else mZ(c,3,(i//5//5%5),a3)*sum((0 if mZ(c,2,(i//5//5//5%5),a2)==0 else mZ(c,2,(i//5//5//5%5),a2)*sum((0 if mZ(c,1,(i//5//5//5//5%5),a1)==0 else mZ(c,1,(i//5//5//5//5%5),a1)*sum((0 if mZ(c,0,(i//5//5//5//5//5%5),a0)==0 else mZ(c,0,(i//5//5//5//5//5%5),a0)*1) for a0 in range(1))) for a1 in range(1))) for a2 in range(1))) for a3 in range(1))) for a4 in range(1))) for a5 in range(1))
@table(2,15625,7,6)
def fe(c: Nat, i: Nat, k: Nat, p: Nat) -> Real:
    return sum((0 if mF(c,k,5,(i%5),a5)==0 else mF(c,k,5,(i%5),a5)*sum((0 if mF(c,k,4,(i//5%5),a4)==0 else mF(c,k,4,(i//5%5),a4)*sum((0 if mF(c,k,3,(i//5//5%5),a3)==0 else mF(c,k,3,(i//5//5%5),a3)*sum((0 if mF(c,k,2,(i//5//5//5%5),a2)==0 else mF(c,k,2,(i//5//5//5%5),a2)*sum((0 if mF(c,k,1,(i//5//5//5//5%5),a1)==0 else mF(c,k,1,(i//5//5//5//5%5),a1)*sum((0 if mF(c,k,0,(i//5//5//5//5//5%5),a0)==0 else mF(c,k,0,(i//5//5//5//5//5%5),a0)*f6(c,p,((((((0*4+a0)*4+a1)*4+a2)*4+a3)*4+a4)*4+a5))) for a0 in range(4))) for a1 in range(4))) for a2 in range(4))) for a3 in range(4))) for a4 in range(4))) for a5 in range(4))
def ff0(c: Nat, p: Nat, q: Nat, i: Nat) -> Real:
    e0 = (i//7//7//7//7//7%7)
    e1 = (i//7//7//7//7%7)
    e2 = (i//7//7//7%7)
    e3 = (i//7//7%7)
    e4 = (i//7%7)
    e5 = (i%7)
    return sum((sum((sum((sum((sum((sum((f6(c,p,((((((0*4+a0)*4+a1)*4+a2)*4+a3)*4+a4)*4+a5))*f6(c,q,((((((0*4+(e0-a0))*4+(e1-a1))*4+(e2-a2))*4+(e3-a3))*4+(e4-a4))*4+(e5-a5))) if a0<=e0 and e0-a0<4 else 0) for a0 in range(4)) if a1<=e1 and e1-a1<4 else 0) for a1 in range(4)) if a2<=e2 and e2-a2<4 else 0) for a2 in range(4)) if a3<=e3 and e3-a3<4 else 0) for a3 in range(4)) if a4<=e4 and e4-a4<4 else 0) for a4 in range(4)) if a5<=e5 and e5-a5<4 else 0) for a5 in range(4))
@table(2,117649,6,6)
def ff(c: Nat, i: Nat, p: Nat, q: Nat) -> Real:
    return ff0(c,p,q,i) if q<=p else 0
@table(2,15625,6,6)
def KG(c: Nat, j: Nat, p: Nat, q: Nat) -> Real:
    return gg(p,q)*K5(c,6*p+q,j)
@table(2,15625,6,6)
def KS(c: Nat, j: Nat, p: Nat, q: Nat) -> Real:
    return KG(c,j,p,q) if p==q else KG(c,j,p,q)+KG(c,j,q,p)
@table(2,15625,6,6)
def KC(c: Nat, j: Nat, k: Nat, q: Nat) -> Real:
    return sum(ci(c,k,p)*KG(c,j,p,q) for p in range(6))
@table(2,6,6,15625)
def KK(c: Nat, k: Nat, l: Nat, j: Nat) -> Real:
    return sum(ci(c,l,q)*KC(c,j,k,q) for q in range(6))
def hy(p: Nat) -> Real:
    return 821.686/7702.25354/im(shr(p,p))/im(snd(p))
@table(2,729)
def Y2(c: Nat, j: Nat) -> Real:
    return sum(hy(p)*R2(c,p,p,j) for p in range(6))*om()**2
def WY(c: Nat, j: Nat, h: Nat) -> Real:
    return 2*om()*sum(R2(c,p,6,j)*fe(c,h,6,p) for p in range(6))-Y2(c,j)*Z4(c,h)+4*om()*(R2(c,6,6,j)*Z4(c,h))
@table(2,117649)
def YA(c: Nat, i: Nat) -> Real:
    e0 = (i//7//7//7//7//7%7)
    e1 = (i//7//7//7//7%7)
    e2 = (i//7//7//7%7)
    e3 = (i//7//7%7)
    e4 = (i//7%7)
    e5 = (i%7)
    return sum((sum((sum((sum((sum((sum((WY(c,((((((0*3+a0)*3+a1)*3+a2)*3+a3)*3+a4)*3+a5),((((((0*5+(e0-a0))*5+(e1-a1))*5+(e2-a2))*5+(e3-a3))*5+(e4-a4))*5+(e5-a5))) if a0<=e0 and e0-a0<5 else 0) for a0 in range(3)) if a1<=e1 and e1-a1<5 else 0) for a1 in range(3)) if a2<=e2 and e2-a2<5 else 0) for a2 in range(3)) if a3<=e3 and e3-a3<5 else 0) for a3 in range(3)) if a4<=e4 and e4-a4<5 else 0) for a4 in range(3)) if a5<=e5 and e5-a5<5 else 0) for a5 in range(3))
def WQ(c: Nat, j: Nat, h: Nat) -> Real:
    return sum(KS(c,j,p,q)*ff(c,h,p,q) for p in range(6) for q in range(p+1)) if 0<nz(c,0,j) else 0
@table(2,15625,6)
def cu(c: Nat, h: Nat, p: Nat) -> Real:
    return 2*gg(p,p)*fe(c,h,6,p)+2*sc()*chq(p)*Z4(c,h)
def WL(c: Nat, j: Nat, h: Nat) -> Real:
    return (sum(KC(c,j,k,q)*fe(c,h,k,q) for k in range(6) for q in range(6))-2*rho()*(K5(c,42,j)*Z4(c,h)) if 0<nz(c,0,j) else 0)+(sum(K5(c,36+p,j)*cu(c,h,p) for p in range(6)) if 0<nz(c,1,j) else 0)
def WB(c: Nat, k: Nat, j: Nat, h: Nat) -> Real:
    return sum(KC(c,j,k,q)*fe(c,h,6,q) for q in range(6)) if 0<nz(c,0,j) else 0
def WA(c: Nat, j: Nat, h: Nat) -> Real:
    return K5(c,42,j)*YA(c,h) if 0<nz(c,0,j) else 0
# Left out here: 36 repetitive lines, which define XQ, XA, XL, XB.

def XX(c: Nat, s: Nat, i: Nat) -> Real:
    return -XQ(c,i) if s==0 else XL(c,i) if s==1 else -XL(c,i) if s==2 else XA(c,i) if s==3 else -(4*om()*K5(c,42,i)) if s==4 else 2*XB(c,s-5,i) if s<11 else -(2*om()*K5(c,42,i)) if s<17 else -KK(c,(s-17)//6,(s-17)%6,i)
def d6(s: Nat) -> Nat:
    return 11 if s==0 or s==3 else 5 if s==4 or 11<=s else 9
def e6(s: Nat) -> Nat:
    return 0 if s==0 else 6 if s==4 or 11<=s else 2
def t6(s: Nat, k: Nat, u: Nat) -> Nat:
    return e6(s) if u==0 else 0 if s<2 else (4 if u==1 else 0) if s==4 else (2 if s==5+k or (17<=s and (s-17)//6==k) else 3 if s==11+k else 1) if u==1 else 2 if 17<=s and (s-17)%6==k else 1
def dd0(m: Nat, s: Nat) -> Nat: ...
def ty0(m: Nat, s: Nat, k: Nat, u: Nat) -> Nat: ...
def par(m: Nat, s: Nat) -> Nat: ...
def SS0(m: Nat) -> Nat: ...
@table(7,53)
def dd(m: Nat, s: Nat) -> Nat:
    return d6(s) if m==6 else dd0(m,s)
def ty(m: Nat, s: Nat, k: Nat, u: Nat) -> Nat:
    return t6(s,k,u) if m==6 else ty0(m,s,k,u)
@table(7,7)
def SS(g: Nat, m: Nat) -> Nat:
    return 2 if g<6 else 53 if m==6 else SS0(m)
def nrw(g: Nat) -> Nat:
    return 11 if g<6 else 19
def ln(a: Nat) -> Nat:
    return 1 if a==0 else 9 if a==4 else 4
@table(7,5)
def ta(v: Nat, j: Nat) -> Real:
    return tp(v,0) if j==0 else tp(v,1)-2*tp(v,0)/tc(v) if j==1 else tp(v,0)/tc(v)**2-2*tp(v,1)/tc(v) if j==2 else tp(v,1)/tc(v)**2 if j==3 else 0
def pc(v: Nat, a: Nat, j: Nat) -> Real:
    return 1 if a==0 else ta(v,j) if a==1 else (real(j)+1)*ta(v,j+1) if a==2 else j*ta(v,j) if a==3 else tu(v,j)
def Rin(x: Real, d: Nat, r: Nat, i: Nat) -> Real:
    return x**i*choose(d-i,r-i) if i<=r else 0
def Rout(x: Real, r: Nat, i: Nat) -> Real:
    return x**(i-r)*choose(i,r)
def rank6(m: Nat) -> Nat:
    return 0 if m==0 else m+2 if m<4 else m-3 if m<6 else 6
@table(2,7,6,19,19)
def RR(c: Nat, g: Nat, m: Nat, r: Nat, i: Nat) -> Real:
    return Rin(tc(var(c,m)),nrw(g)-1,r,i) if rank6(m)<rank6(g) else Rout(tc(var(c,m)) if m==g else 0,r,i)
def M0(c: Nat, g: Nat, m: Nat, u: Nat, r: Nat, i: Nat) -> Real:
    return sum(choose(ty(m+1,u,m,0),a)*al(var(c,m))**a*sum(pc(var(c,m),ty(m+1,u,m,1),b)*sum(pc(var(c,m),ty(m+1,u,m,2),e)*RR(c,g,m,r,i+a+b+e) for e in range(ln(ty(m+1,u,m,2)))) for b in range(ln(ty(m+1,u,m,1)))) for a in range(ty(m+1,u,m,0)+1))
@table(2,7,6,53,19,11)
def MM(c: Nat, g: Nat, m: Nat, u: Nat, r: Nat, i: Nat) -> Real:
    return M0(c,g,m,u,r,i) if u<SS(g,m+1) and i<dd(m+1,u) else 0
assert all(par(m,u)<SS(g,m) and dd(m,par(m,u))==dd(m+1,u) and dd(m+1,u)+ty(m+1,u,m,0)+ln(ty(m+1,u,m,1))+ln(ty(m+1,u,m,2))<=nrw(g)+2 and all(ty(m,par(m,u),k,a)==ty(m+1,u,k,a) for k in range(m) for a in range(3)) for g in range(7) for m in range(6) for u in range(SS(g,m+1)))
def ur(v: Nat, r: Nat) -> Real:
    return sum(tu(v,j)*Rin(tc(v),200,r,j) for j in range(9))
assert all(0<al(v) and 0<tc(v) and 0<mx(v) and all(sum(ta(v,a)*sum(ta(v,b)*sum(ta(v,e)*sum(ta(v,j)*Rin(tc(v),200,r,0+a+b+e+j) for j in range(4)) for e in range(4)) for b in range(4)) for a in range(4))<=ur(v,r) and ur(v,r)<=mx(v)*Rin(tc(v),200,r,0) for r in range(201)) for v in range(7))
assert prod(mx(v) for v in range(7))<1 and tp(4,0)==1 and tp(6,0)==1 and 0<om()
assert all(al(3*v+1)==al(3*v+2) and tc(3*v+1)==tc(3*v+2) and tp(3*v+1,0)==tp(3*v+2,0) and tp(3*v+1,1)==tp(3*v+2,1) for v in range(2))
def swp(p: Nat) -> Nat:
    return 153217//8**p%8
assert all(f7(swp(p),i6,i4,i5,i3,i1,i2,i0)==f7(p,i6,i5,i4,i3,i2,i1,i0) for p in range(6) for i6 in range(4) for i5 in range(4) for i4 in range(4) for i3 in range(4) for i2 in range(4) for i1 in range(4) for i0 in range(4))
assert all(f6(0,p,((((((0*4+i0)*4+i1)*4+i2)*4+i3)*4+i4)*4+i5))==f7(p,i5,i4,0,i3,i2,i1,i0) and f6(1,p,((((((0*4+i0)*4+i1)*4+i2)*4+i3)*4+i4)*4+i5))==f7(p,0,i5,i4,i3,i2,i1,i0) for p in range(6) for i5 in range(4) for i4 in range(4) for i3 in range(4) for i2 in range(4) for i1 in range(4) for i0 in range(4))
def nb() -> Nat: ...
def nn() -> Nat: ...
def Lw(i: Nat, a: Nat, b: Nat) -> Real: ...
def cf(i: Nat) -> Real: ...
def na(j: Nat) -> Real: ...
def ns(j: Nat) -> Real: ...
def cc() -> Real: ...
def elo() -> Real: ...
def eup() -> Real: ...
def gx(j: Nat) -> Real: ...
def ng() -> Nat: ...
@table(3)
def kd(a: Nat) -> Real:
    return sqrt(821.686/1932.2 if a==0 else 821.686/1932.2+821.686/5496.92154 if a==1 else 821.686/273.132+821.686/7429.12154)
muu = 5496.92154/7429.12154
kap = 2/sqrt(pi)
@table(6,3)
def wv(p: Nat, a: Nat) -> Real:
    return ((-1 if p==0 or p==5 else 0 if p==2 else 2 if p==3 else real(1)) if a==0 else (muu if p<2 else muu-1 if p==2 else 0 if p==3 else -1) if a==1 else (real(1) if p<3 else 0))*kd(a)
def sgn(h: Nat, a: Nat) -> Real:
    return -1 if h==1 and a==0 else 1
@table(2,nb(),3,3)
def AA(h: Nat, i: Nat, a: Nat, b: Nat) -> Real:
    return sgn(h,a)*sgn(h,b)*sum(Lw(i,a,k)*Lw(i,b,k) for k in range(3))
def yv(n: Nat, a: Nat) -> Real:
    return (real(1) if n==1 else -1 if n==2 else 0) if a==0 else (0 if n==0 else 1-muu if n==3 else -muu) if a==1 else (real(1) if n==0 else 0)-273.132/7702.25354
@table(4,3)
def du(n: Nat, a: Nat) -> Real:
    return yv(n,a)*kd(a)/im(n)
@table(2,nb(),6)
def ap(h: Nat, i: Nat, p: Nat) -> Real:
    return 2*sum(du(shr(p,p),a)*du(snd(p),b)*sum(AA(h,i,k,a)*AA(h,i,k,b) for k in range(3)) for a in range(3) for b in range(3))
@table(2,nb())
def tr3(h: Nat, i: Nat) -> Real:
    return 3*sum(AA(h,i,a,a) for a in range(3))
def asq(x: Real) -> Real:
    return 1 if x==0 else arcsin(x)/x
@table(2,nb(),6)
def bp(h: Nat, i: Nat, p: Nat) -> Real:
    return 3/2*ap(h,i,p)
el = elo()/821.686
eu = eup()/821.686
third = 1/3
def EH(e: Real, i: Nat, h: Nat, j: Nat) -> Real:
    @table(3,3)
    def M(a: Nat, b: Nat) -> Real:
        return AA(0,i,a,b)+AA(h,j,a,b)
    @table(3,3)
    def J(a: Nat, b: Nat) -> Real:
        return M((b+1)%3,(a+1)%3)*M((b+2)%3,(a+2)%3)-M((b+1)%3,(a+2)%3)*M((b+2)%3,(a+1)%3)
    dt = (M(0,0)*J(0,0)+M(0,1)*J(1,0)+M(0,2)*J(2,0))
    @table(3,3)
    def C(a: Nat, b: Nat) -> Real:
        return J(a,b)/dt
    @table(6,3)
    def U(a: Nat, b: Nat) -> Real:
        return (C(b,0)*wv(a,0)+C(b,1)*wv(a,1)+C(b,2)*wv(a,2))
    @table(6)
    def x(a: Nat) -> Real:
        return (wv(a,0)*U(a,0)+wv(a,1)*U(a,1)+wv(a,2)*U(a,2))
    return (tr3(0,i)-e+sum(bp(0,i,p)*x(p)+chq(p)*kap/sqrt(x(p)) for p in range(6)))/(dt*sqrt(dt))
@table(nn()+1)
def tt(n: Nat) -> Real:
    return 0 if n==0 else ns(n-1)
@table(nn()+1,2,nb(),6,3)
def wb(n: Nat, h: Nat, i: Nat, p: Nat, a: Nat) -> Real:
    return wv(p,a)+tt(n)**2*(AA(h,i,a,0)*wv(p,0)+AA(h,i,a,1)*wv(p,1)+AA(h,i,a,2)*wv(p,2))
def EJ(n: Nat, i: Nat, h: Nat, j: Nat) -> Real:
    t = tt(n)**2
    @table(3,3)
    def M(a: Nat, b: Nat) -> Real:
        return AA(0,i,a,b)+AA(h,j,a,b)+t*(AA(0,i,a,0)*AA(h,j,0,b)+AA(0,i,a,1)*AA(h,j,1,b)+AA(0,i,a,2)*AA(h,j,2,b))
    @table(3,3)
    def J(a: Nat, b: Nat) -> Real:
        return M((b+1)%3,(a+1)%3)*M((b+2)%3,(a+2)%3)-M((b+1)%3,(a+2)%3)*M((b+2)%3,(a+1)%3)
    dt = (M(0,0)*J(0,0)+M(0,1)*J(1,0)+M(0,2)*J(2,0))
    di = 1/dt
    @table(6,3)
    def U(a: Nat, b: Nat) -> Real:
        return (J(b,0)*wv(a,0)+J(b,1)*wv(a,1)+J(b,2)*wv(a,2))
    @table(6,3)
    def V(a: Nat, b: Nat) -> Real:
        return (wv(a,0)*J(0,b)+wv(a,1)*J(1,b)+wv(a,2)*J(2,b))
    @table(6)
    def x(a: Nat) -> Real:
        return di*(wb(n,h,j,a,0)*U(a,0)+wb(n,h,j,a,1)*U(a,1)+wb(n,h,j,a,2)*U(a,2))
    @table(6)
    def y(a: Nat) -> Real:
        return di*(wb(n,0,i,a,0)*V(a,0)+wb(n,0,i,a,1)*V(a,1)+wb(n,0,i,a,2)*V(a,2))
    @table(6)
    def ix(a: Nat) -> Real:
        return 1/sqrt(x(a))
    @table(6)
    def iy(a: Nat) -> Real:
        return 1/sqrt(y(a))
    @table(6)
    def dx(a: Nat) -> Real:
        return di*ix(a)
    @table(6)
    def qx(a: Nat) -> Real:
        return chq(a)*kap*ix(a)
    @table(6)
    def qy(a: Nat) -> Real:
        return chq(a)*kap*iy(a)
    @table(6)
    def px(a: Nat) -> Real:
        return bp(0,i,a)*x(a)
    @table(6)
    def py(a: Nat) -> Real:
        return bp(h,j,a)*y(a)
    @table(6)
    def ux(a: Nat) -> Real:
        return (2*px(a)-qx(a))*third
    @table(6)
    def vx(a: Nat) -> Real:
        return px(a)*third
    def cov(p: Nat, q: Nat) -> Real:
        z = 1 if n==0 and p==q else (wv(q,0)*U(p,0)+wv(q,1)*U(p,1)+wv(q,2)*U(p,2))*dx(p)*iy(q)
        return z*z*(ux(p)*py(q)-vx(p)*qy(q))+qx(p)*qy(q)*(asq(z)-1)
    return ((tr3(0,i)-el+sum(px(p)+qx(p) for p in range(6)))*(tr3(h,j)-el+sum(py(p)+qy(p) for p in range(6)))+sum(cov(p,q) for p in range(6) for q in range(6)))/(dt*sqrt(dt))
def QH(e: Real) -> Real:
    return sum(sum((real(1) if j==i else 2)*(cf(i)*cf(j)*sum(EH(e,i,h,j) for h in range(2))) for j in range(i+1)) for i in range(nb()))
def QJ(n: Nat) -> Real:
    return sum(sum((real(1) if j==i else 2)*(cf(i)*cf(j)*sum(EJ(n,i,h,j) for h in range(2))) for j in range(i+1)) for i in range(nb()))
assert all(0<Lw(i,0,0) and 0<Lw(i,1,1) and 0<Lw(i,2,2) and Lw(i,0,1)==0 and Lw(i,0,2)==0 and Lw(i,1,2)==0 for i in range(nb()))
assert all(0<=na(j+1) and 0<ns(j) for j in range(nn()))
assert all(1<=(na(0)+sum(na(j+1)*exp(-(ns(j)**2/2)*gx(k+1)) for j in range(nn())))*(gx(k)+cc()) for k in range(ng()))
assert 0<=na(0) and 0<cc() and gx(0)==0 and 1<=na(0)*(gx(ng())+cc()) and 1<sc() and sc()*eu<=rho() and (sc()-1)*cc()<=rho()-sc()*el
assert show(QH(eu))<0
assert sc()*show(sum(show(na(n)*QJ(n)) for n in range(nn()+1)))<=(sc()-1)*show(QH(el))
def dsum(i: Nat) -> Nat:
    return (i%5)+((i//5%5)+((i//5//5%5)+((i//5//5//5%5)+((i//5//5//5//5%5)+((i//5//5//5//5//5%5)+0)))))
def dsum3(i: Nat) -> Nat:
    return (i%3)+((i//3%3)+((i//3//3%3)+((i//3//3//3%3)+((i//3//3//3//3%3)+((i//3//3//3//3//3%3)+0)))))
assert all(dsum(i)<=6 or (nz(c,0,i)==0 and nz(c,1,i)==0) for c in range(2) for i in range(15625))
assert all(dsum3(i)<=2 or RQ(c,b,i)==0 for c in range(2) for b in range(43) for i in range(729))
def v5(c: Nat, g: Nat, r5: Nat) -> Nat:
    @table(SS(g,5),161051)
    def y5(s: Nat, j: Nat) -> Real:
        return sum(MM(c,g,5,u,r5,i)*XX(c,u,j*dd(6,u)+i) for u in range(SS(g,6)) for i in range(dd(6,u) if par(5,u)==s else 0)) if j<dd(5,s)**5 else 0
    def v4(r4: Nat) -> Nat:
        @table(SS(g,4),14641)
        def y4(s: Nat, j: Nat) -> Real:
            return sum(MM(c,g,4,u,r4,i)*y5(u,j*dd(5,u)+i) for u in range(SS(g,5)) for i in range(dd(5,u) if par(4,u)==s else 0)) if j<dd(4,s)**4 else 0
        def v3(r3: Nat) -> Nat:
            @table(SS(g,3),1331)
            def y3(s: Nat, j: Nat) -> Real:
                return sum(MM(c,g,3,u,r3,i)*y4(u,j*dd(4,u)+i) for u in range(SS(g,4)) for i in range(dd(4,u) if par(3,u)==s else 0)) if j<dd(3,s)**3 else 0
            def v2(r2: Nat) -> Nat:
                @table(SS(g,2),121)
                def y2(s: Nat, j: Nat) -> Real:
                    return sum(MM(c,g,2,u,r2,i)*y3(u,j*dd(3,u)+i) for u in range(SS(g,3)) for i in range(dd(3,u) if par(2,u)==s else 0)) if j<dd(2,s)**2 else 0
                def v1(r1: Nat) -> Nat:
                    @table(SS(g,1),11)
                    def y1(s: Nat, j: Nat) -> Real:
                        return sum(MM(c,g,1,u,r1,i)*y2(u,j*dd(2,u)+i) for u in range(SS(g,2)) for i in range(dd(2,u) if par(1,u)==s else 0)) if j<dd(1,s)**1 else 0
                    def v0(r0: Nat) -> Nat:
                        @table(SS(g,0),1)
                        def y0(s: Nat, j: Nat) -> Real:
                            return sum(MM(c,g,0,u,r0,i)*y1(u,j*dd(1,u)+i) for u in range(SS(g,1)) for i in range(dd(1,u) if par(0,u)==s else 0)) if j<dd(0,s)**0 else 0
                        return 0 if 0<=sum(y0(s,0) for s in range(SS(g,0))) else 1
                    return sum(v0(r) for r in range(nrw(g)))
                return sum(v1(r) for r in range(nrw(g)))
            return sum(v2(r) for r in range(nrw(g)))
        return sum(v3(r) for r in range(nrw(g)))
    return sum(v4(r) for r in range(nrw(g)))

def ulo(m: Nat, s: Nat) -> Nat: ...
def uhi(m: Nat, s: Nat) -> Nat: ...
def w5(c: Nat, g: Nat, r5: Nat) -> Nat:
    @table(SS(g,5),161051)
    def y5(s: Nat, j: Nat) -> Real:
        ul = ulo(5,s)
        return sum(MM(c,g,5,(ul+u),r5,i)*XX(c,(ul+u),j*dd(6,(ul+u))+i) for u in range(min(uhi(5,s),SS(g,6))-ul) for i in range(dd(6,(ul+u)) if par(5,(ul+u))==s else 0)) if j<dd(5,s)**5 else 0
    def v4(r4: Nat) -> Nat:
        @table(SS(g,4),14641)
        def y4(s: Nat, j: Nat) -> Real:
            ul = ulo(4,s)
            return sum(MM(c,g,4,(ul+u),r4,i)*y5((ul+u),j*dd(5,(ul+u))+i) for u in range(min(uhi(4,s),SS(g,5))-ul) for i in range(dd(5,(ul+u)) if par(4,(ul+u))==s else 0)) if j<dd(4,s)**4 else 0
        def v3(r3: Nat) -> Nat:
            @table(SS(g,3),1331)
            def y3(s: Nat, j: Nat) -> Real:
                ul = ulo(3,s)
                return sum(MM(c,g,3,(ul+u),r3,i)*y4((ul+u),j*dd(4,(ul+u))+i) for u in range(min(uhi(3,s),SS(g,4))-ul) for i in range(dd(4,(ul+u)) if par(3,(ul+u))==s else 0)) if j<dd(3,s)**3 else 0
            def v2(r2: Nat) -> Nat:
                @table(SS(g,2),121)
                def y2(s: Nat, j: Nat) -> Real:
                    ul = ulo(2,s)
                    return sum(MM(c,g,2,(ul+u),r2,i)*y3((ul+u),j*dd(3,(ul+u))+i) for u in range(min(uhi(2,s),SS(g,3))-ul) for i in range(dd(3,(ul+u)) if par(2,(ul+u))==s else 0)) if j<dd(2,s)**2 else 0
                def v1(r1: Nat) -> Nat:
                    @table(SS(g,1),11)
                    def y1(s: Nat, j: Nat) -> Real:
                        ul = ulo(1,s)
                        return sum(MM(c,g,1,(ul+u),r1,i)*y2((ul+u),j*dd(2,(ul+u))+i) for u in range(min(uhi(1,s),SS(g,2))-ul) for i in range(dd(2,(ul+u)) if par(1,(ul+u))==s else 0)) if j<dd(1,s)**1 else 0
                    def v0(r0: Nat) -> Nat:
                        @table(SS(g,0),1)
                        def y0(s: Nat, j: Nat) -> Real:
                            ul = ulo(0,s)
                            return sum(MM(c,g,0,(ul+u),r0,i)*y1((ul+u),j*dd(1,(ul+u))+i) for u in range(min(uhi(0,s),SS(g,1))-ul) for i in range(dd(1,(ul+u)) if par(0,(ul+u))==s else 0)) if j<dd(0,s)**0 else 0
                        return 0 if 0<=sum(y0(s,0) for s in range(SS(g,0))) else 1
                    return sum(v0(r) for r in range(nrw(g)))
                return sum(v1(r) for r in range(nrw(g)))
            return sum(v2(r) for r in range(nrw(g)))
        return sum(v3(r) for r in range(nrw(g)))
    return sum(v4(r) for r in range(nrw(g)))

assert all(show(real(sum(w5(r//nrw(g),g,r%nrw(g)) for r in range(2*nrw(g)))))==0 for g in range(7))
assert all(ulo(m,par(m,u))<=u and u<uhi(m,par(m,u)) for g in range(7) for m in range(6) for u in range(SS(g,m+1)))
assert -539.2145140507<=elo() and eup()<=-539.2141935666
```

The certificate's arrays, by value or by size: nb = 1575; nn = 4; Lw: 1575 × 3 × 3; cf: 1575; na = [4.1963175383386604e-07, 5.657355175166114, 0.23853137396985918, 0.010220886540841233, 0.00014461409317048822]; ns = [1.578761447321403, 0.33131357739998896, 0.044726817624164486, 0.002731627828564306]; cc = 0.17; gx: 30001; ng = 30000; f7: 6 × 4 × 4 × 4 × 4 × 4 × 4 × 4; f6: 2 × 6 × 4096; sc = 1.0062914256094537; rho = -0.6592880876194024; om = 0.23741601647432062; elo = -539.2145140506327; eup = -539.2141935667023; al: 7; tc: 7; tp: 7 × 2; tu: 7 × 9; mx: 7; K5: 2 × 43 × 15625; nz: 2 × 2 × 15625; ulo: 6 × 53; uhi: 6 × 53; dd0: 6 × 53; par: 6 × 53; ty0: 6 × 53 × 6 × 3; SS0 = [3, 11, 18, 27, 38, 51].

The calls to `show` printed:

```text
[-3.472889298330986584924502e-12 +/- 2.13e-24]
[9.652959323406082431627130e-11 +/- 4.33e-30]
[4.243655459881380361484093e-10 +/- 2.89e-19]
[9.402163885784837659019768e-10 +/- 5.27e-21]
[6.189649295769468718337702e-10 +/- 3.18e-23]
[3.275606377540431081957952e-10 +/- 2.65e-26]
[2.407637095131672606396223e-9 +/- 2.95e-19]
[3.900286444997707377988848e-7 +/- 2.13e-24]
0
0
0
0
0
0
0
```

## Proof

Comments that start with `-->` or `/->` are Lean's own output: what is new in the first goal and its hypotheses before the next tactic, apart from very long entries. In them, … is a subterm that hasn't changed since that goal or hypothesis was last shown.

```lean
open MeasureTheory Real Filter Topology Matrix
noncomputable section
namespace S
section
variable {W : Type*} [MeasureSpace W]
def HI (f : W → ℝ) (v : ℝ) : Prop := Integrable f ∧ ∫ x, f x = v
lemma HI.cg {f g : W → ℝ} {a b} (h : HI f a) (e : ∀ x, f x = g x) (e2 : a = b) : HI g b := by
  rwa [← funext e, ← e2]
lemma HI.add {f g : W → ℝ} {a b} (h : HI f a) (k : HI g b) : HI (fun x => f x + g x) (a+b) :=
  ⟨h.1.add k.1, by rw [integral_add h.1 k.1, h.2, k.2]⟩
lemma HI.sub {f g : W → ℝ} {a b} (h : HI f a) (k : HI g b) : HI (fun x => f x - g x) (a-b) :=
  ⟨h.1.sub k.1, by rw [integral_sub h.1 k.1, h.2, k.2]⟩
lemma HI.mul {f : W → ℝ} {a} (h : HI f a) (c : ℝ) : HI (fun x => c * f x) (c*a) :=
  ⟨h.1.const_mul c, by rw [integral_const_mul, h.2]⟩
lemma HI.sum {ι} (s : Finset ι) {f : ι → W → ℝ} {a : ι → ℝ} (h : ∀ i ∈ s, HI (f i) (a i)) :
    HI (fun x => ∑ i ∈ s, f i x) (∑ i ∈ s, a i) :=
  ⟨integrable_finset_sum _ fun i hi => (h i hi).1, by
    rw [integral_finset_sum _ fun i hi => (h i hi).1]; exact Finset.sum_congr rfl fun i hi => (h i hi).2⟩
lemma hi {f : W → ℝ} (h : Integrable f) : HI f (∫ x, f x) := ⟨h, rfl⟩
lemma lap1 {X w : W → ℝ} {L : ℝ → ℝ} {v} (hX : Measurable X) (X0 : ∀ x, 0 ≤ X x) (w0 : ∀ x, 0 ≤ w x)
    (h : ∀ s, 0 ≤ s → HI (fun x => exp (-s * X x) * w x) (L s)) (hd : HasDerivAt L v 0) :
    HI (fun x => X x * w x) (-v) := by
  let s : ℕ → ℝ := fun n => (1/2)^n
  have sp (n) : 0 < s n := by positivity
  have key {L : ℝ → ℝ} {v} (hd : HasDerivAt L v 0) : Tendsto (fun n => (s n)⁻¹ * (L 0 - L (s n))) atTop (𝓝 (-v)) := by
    refine (hd.tendsto_slope_zero_right.comp (tendsto_pow_atTop_nhdsWithin_zero_of_lt_one (r := (1/2:ℝ)) (by norm_num) (by norm_num))).neg.congr fun n => ?_
    --> n : ℕ  ⊢ -((fun t => t⁻¹ • (L (0 + t) - L 0)) ∘ fun n => (1 / 2) ^ n) n = (s n)⁻¹ * (L 0 - L (s n))
    simp only [Function.comp, zero_add, smul_eq_mul, s]; /-> ⊢ -(((1 / 2) ^ n)⁻¹ * (L ((1 / 2) ^ n) - L 0)) = ((1 / 2) ^ n)⁻¹ * (L 0 - L ((1 / 2) ^ n)) -/ ring
  let F := fun n x => (s n)⁻¹ * (exp (-0 * X x) * w x - exp (-s n * X x) * w x)
  have hF (n) : HI (F n) _ := ((h 0 le_rfl).sub (h _ (sp n).le)).mul (s n)⁻¹
  --> hF : ∀ (n : ℕ), HI (F n) ((s n)⁻¹ * (L 0 - L (s n)))
  have F0 (n x) : 0 ≤ F n x := mul_nonneg (inv_pos.2 (sp n)).le (sub_nonneg.2 (mul_le_mul_of_nonneg_right (exp_le_exp.2 (by nlinarith [sp n, X0 x])) (w0 x)))
  have Fm (x) : Monotone (F · x) := monotone_nat_of_le_succ fun n => by
    --> x : W;  n : ℕ  ⊢ F n x ≤ F (n + 1) x
    have e : s n = 2 * s (n+1) := by simp only [s]; /-> ⊢ (1 / 2) ^ n = 2 * (1 / 2) ^ (n + 1) -/ ring
    have e2 : exp (-s n * X x) = exp (-s (n+1) * X x)^2 := by rw [sq, ← exp_add, e]; /-> ⊢ rexp (-(2 * s (n + 1)) * X x) = rexp (-s (n + 1) * X x + -s (n + 1) * X x) -/ ring_nf
    have := sp (n+1); have := w0 x
    --> this✝ : 0 < s (n + 1);  this : 0 ≤ w x
    have : 0 ≤ (s (n+1))⁻¹ * w x * (1 - exp (-s (n+1) * X x))^2 := by positivity
    simp only [F]; rw [e2, e, mul_inv, neg_zero, zero_mul, exp_zero]; /-> ⊢ 2⁻¹ * (s (n + 1))⁻¹ * (1 * w x - rexp (-s (n + 1) * X x) ^ 2 * w x) ≤ (s (n + 1))⁻¹ * (1 * w x - rexp (-s (n + 1) * X x) * w x) -/ linarith
  have Ft (x) : Tendsto (F · x) atTop (𝓝 (X x * w x)) := by
    simpa [F] using key (((hasDerivAt_neg' (0:ℝ)).mul_const (X x)).exp.mul_const (w x))
  have wi : Integrable w := by simpa using (h 0 le_rfl).1
  have I : Integrable fun x => X x * w x := by
    refine ⟨hX.aestronglyMeasurable.mul wi.1, (hasFiniteIntegral_iff_ofReal (.of_forall fun x => mul_nonneg (X0 x) (w0 x))).2 ?_⟩
    --> ⊢ ∫⁻ (a : W), ENNReal.ofReal (X a * w a) < ⊤
    have := lintegral_tendsto_of_tendsto_of_monotone (fun n => (hF n).1.aemeasurable.ennreal_ofReal) (.of_forall fun x => ENNReal.ofReal_mono.comp (Fm x)) (.of_forall fun x => ENNReal.tendsto_ofReal (Ft x))
    --> this : Tendsto (fun n => ∫⁻ (x : W), ENNReal.ofReal (F n x)) atTop (𝓝 (∫⁻ (x : W), ENNReal.ofReal (X x * w x)))
    simp only [fun n => (ofReal_integral_eq_lintegral_ofReal (hF n).1 (.of_forall (F0 n))).symm, fun n => (hF n).2] at this
    --> this : Tendsto (fun n => ENNReal.ofReal ((s n)⁻¹ * (L 0 - L (s n)))) atTop …
    rw [tendsto_nhds_unique this (ENNReal.tendsto_ofReal (key hd))]; /-> ⊢ ENNReal.ofReal (-v) < ⊤ -/ simp
  refine ⟨I, tendsto_nhds_unique (integral_tendsto_of_tendsto_of_monotone (fun n => (hF n).1) I (.of_forall Fm) (.of_forall Ft)) ?_⟩
  --> ⊢ Tendsto (fun n => ∫ (x : W), F n x) atTop (𝓝 (-v))
  simpa only [fun n => (hF n).2] using key hd
def ka : ℝ := 2 / √π
variable [SFinite (volume : Measure W)]
lemma lap2 {X w : W → ℝ} {L : ℝ → ℝ} {v} (hX : Measurable X) (X0 : ∀ x, 0 ≤ X x) (w0 : ∀ x, 0 ≤ w x)
    (h : ∀ s, 0 ≤ s → HI (fun x => exp (-s * X x) * w x) (L s)) (Φ : ℝ → ℝ)
    (hd : ∀ s, HasDerivAt Φ (L (s^2)) s) (h0 : Φ 0 = 0) (ht : Tendsto Φ atTop (𝓝 v)) :
    HI (fun x => (√(X x))⁻¹ * w x) (ka * v) := by
  have wi : Integrable w := by simpa using (h 0 le_rfl).1
  have H (s : ℝ) := h (s^2) (sq_nonneg s)
  --> H : ∀ (s : ℝ), HI (fun x => rexp (-s ^ 2 * X x) * w x) (L (s ^ 2))
  have p (s : ℝ) (x) : 0 ≤ exp (-s^2 * X x) * w x := mul_nonneg (exp_pos _).le (w0 x)
  have L0 (s : ℝ) : 0 ≤ L (s^2) := (H s).2 ▸ integral_nonneg (p s)
  have I : Integrable (Function.uncurry fun (s : ℝ) x => exp (-s^2 * X x) * w x) ((volume.restrict (Set.Ioi 0)).prod volume) := by
    refine (integrable_prod_iff ?_).2 ⟨.of_forall fun s => (H s).1, ?_⟩
    --> ⊢ AEStronglyMeasurable … …
    · exact (Measurable.aestronglyMeasurable (by fun_prop)).mul wi.1.comp_snd
    --> ⊢ Integrable (fun x => ∫ (y : W), ‖Function.uncurry (fun s x => rexp (-s ^ 2 * X x) * w x) (x, y)‖) (volume.restrict (Set.Ioi 0))
    · simp only [Function.uncurry, norm_of_nonneg (p _ _), fun s => (H s).2]
      --> ⊢ Integrable (fun x => L (x ^ 2)) (volume.restrict (Set.Ioi 0))
      exact integrableOn_Ioi_deriv_of_nonneg' (fun s _ => hd s) (fun s _ => L0 s) ht
  have e (x) : ka * ∫ s in Set.Ioi (0:ℝ), exp (-s^2 * X x) * w x = (√(X x))⁻¹ * w x := by
    simp only [show ∀ s : ℝ, -s^2 * X x = -X x * s^2 from fun s => by ring]
    --> ⊢ ka * ∫ (s : ℝ) in Set.Ioi 0, rexp (-X x * s ^ 2) * w x = (√(X x))⁻¹ * w x
    rw [integral_mul_const, integral_gaussian_Ioi, sqrt_div pi_pos.le, ka]; /-> ⊢ 2 / √π * (√π / √(X x) / 2 * w x) = (√(X x))⁻¹ * w x -/ field_simp
  refine ((hi I.integral_prod_right).mul ka).cg e ?_
  --> ⊢ ka * ∫ (x : W), ∫ (x_1 : ℝ) in Set.Ioi 0, Function.uncurry (fun s x => rexp (-s ^ 2 * X x) * w x) (x_1, x) = ka * v
  simp only [Function.uncurry]
  --> ⊢ ka * ∫ (x : W), ∫ (x_1 : ℝ) in Set.Ioi 0, rexp (-x_1 ^ 2 * X x) * w x = ka * v
  rw [← integral_integral_swap I]; simp only [fun s => (H s).2]
  --> ⊢ ka * ∫ (x : ℝ) in Set.Ioi 0, L (x ^ 2) = ka * v
  rw [integral_Ioi_of_hasDerivAt_of_nonneg' (fun s _ => hd s) (fun s _ => L0 s) ht, h0, sub_zero]
def pw (x : ℝ) := (x * √x)⁻¹
lemma pw_mul {x : ℝ} (h : 0 ≤ x) (y) : pw (x*y) = pw x * pw y := by simp only [pw, sqrt_mul h]; ring
lemma ud {a b : ℝ} (ha : 0 < a) (hb : 0 < b) (s : ℝ) : HasDerivAt (fun s => s / √(a+s^2*b)) (a * pw (a+s^2*b)) s := by
  have p : 0 < a+s^2*b := by positivity
  refine ((hasDerivAt_id' s).div ((((hasDerivAt_pow 2 s).mul_const b).const_add a).sqrt p.ne') (by positivity)).congr_deriv ?_
  --> ⊢ (1 * √(a + s ^ 2 * b) - s * (↑2 * s ^ (2 - 1) * b / (2 * √(a + s ^ 2 * b)))) / √(a + s ^ 2 * b) ^ 2 = a * pw (a + s ^ 2 * b)
  have := sq_sqrt p.le
  --> this : √(a + s ^ 2 * b) ^ 2 = a + s ^ 2 * b
  unfold pw; field_simp; rw [this]; norm_num; /-> ⊢ (a + s ^ 2 * b) * ((a + s ^ 2 * b) * 2 - s * b * 2 * s) = a * (a + s ^ 2 * b) * 2 -/ ring
lemma ut {a b : ℝ} (ha : 0 < a) (hb : 0 < b) : Tendsto (fun s => s / √(a+s^2*b)) atTop (𝓝 (√b)⁻¹) := by
  have := ((((tendsto_inv_atTop_zero (𝕜 := ℝ)).pow 2).const_mul a).add_const b).sqrt.inv₀ (by positivity)
  rw [show a*0^2+b = b by ring] at this
  refine this.congr' ((eventually_gt_atTop 0).mono fun s hs => ?_)
  dsimp only
  rw [show a*s⁻¹^2+b = (a+s^2*b)/s^2 by field_simp, sqrt_div (by positivity), sqrt_sq hs.le, inv_div]
def fk (k : Fin 3) (x : ℝ) : ℝ := match k with | 0 => 1 | 1 => x | 2 => (√x)⁻¹
def m1 (k : Fin 3) (a : ℝ) : ℝ := match k with | 0 => 1 | 1 => 3/2*a | 2 => ka * (√a)⁻¹
def asn (x : ℝ) := if x = 0 then 1 else arcsin x / x
def cv (k l : Fin 3) (a b c : ℝ) : ℝ := match k, l with
  | 1, 1 => 3/2*c^2 | 1, 2 => -ka/2*c^2*(√b)⁻¹^3 | 2, 1 => -ka/2*c^2*(√a)⁻¹^3
  | 2, 2 => ka^2*(√a)⁻¹*(√b)⁻¹*(asn (c*(√a)⁻¹*(√b)⁻¹) - 1) | _, _ => 0
lemma st1 {X w : W → ℝ} {Z a b} (hX : Measurable X) (X0 : ∀ x, 0 ≤ X x) (w0 : ∀ x, 0 ≤ w x) (ha : 0 < a) (hb : 0 < b)
    (h : ∀ s, 0 ≤ s → HI (fun x => exp (-s * X x) * w x) (Z * pw (a+s*b))) :
    HI (fun x => X x * w x) (Z*(3/2)*(b/(a*a*√a))) ∧ HI (fun x => (√(X x))⁻¹ * w x) (ka*Z*(a*√b)⁻¹) := by
  constructor
  --> ⊢ HI (fun x => X x * w x) (Z * (3 / 2) * (b / (a * a * √a)))
  · have d := ((hasDerivAt_id' (0:ℝ)).mul_const b).const_add a
    --> d : HasDerivAt (fun x => a + x * b) (1 * b) 0
    refine (lap1 hX X0 w0 h (((d.mul (d.sqrt (by positivity))).inv (by dsimp; positivity)).const_mul Z)).cg (fun _ => rfl) ?_
    --> ⊢ -(Z * (-(1 * b * √(a + 0 * b) + (a + 0 * b) * (1 * b / (2 * √(a + 0 * b)))) / ((fun x => a + x * b) * fun y => √(a + y * b)) 0 ^ 2)) = Z * (3 / 2) * (b / (a * a * √a))
    obtain ⟨r, hr, rfl⟩ : ∃ r, 0 < r ∧ r^2 = a := ⟨√a, by positivity, sq_sqrt ha.le⟩
    --> ⊢ -(Z * (-(1 * b * √(r ^ 2 + 0 * b) + (r ^ 2 + 0 * b) * (1 * b / (2 * √(r ^ 2 + 0 * b)))) / ((fun x => r ^ 2 + x * b) * fun y => √(r ^ 2 + y * b)) 0 ^ 2)) = Z * (3 / 2) * (b / (r ^ 2 * r ^ 2 * √(r ^ 2)))
    simp [sqrt_sq hr.le]; field_simp; /-> ⊢ -(Z * (-1 + -2)) = Z * 3 -/ ring
  --> ⊢ HI (fun x => (√(X x))⁻¹ * w x) (ka * Z * (a * √b)⁻¹)
  · refine (lap2 hX X0 w0 h _ (fun s => ((ud ha hb s).const_mul (Z/a)).congr_deriv (by field_simp)) (by simp) ((ut ha hb).const_mul _)).cg (fun _ => rfl) (by ring)
lemma st2 {X Y w : W → ℝ} {Z a b c} (hX : Measurable X) (hY : Measurable Y) (X0 : ∀ x, 0 ≤ X x) (Y0 : ∀ x, 0 ≤ Y x)
    (w0 : ∀ x, 0 ≤ w x) (ha : 0 < a) (hb : 0 < b) (hc : 0 ≤ a*b-c^2)
    (h : ∀ s, 0 ≤ s → ∀ t, 0 ≤ t → HI (fun x => exp (-s * X x) * (exp (-t * Y x) * w x)) (Z * pw (1+t*b+s*(a+t*(a*b-c^2))))) (k l) :
    HI (fun x => fk k (X x) * (fk l (Y x) * w x)) (Z * (m1 k a * m1 l b + cv k l a b c)) := by
  have A (t) (ht : 0 ≤ t) := st1 hX X0 (fun x => mul_nonneg (exp_pos _).le (w0 x)) (by positivity) (by positivity) fun s hs => h s hs t ht
  --> A : ∀ (t : ℝ), 0 ≤ t → HI (fun x => X x * (rexp (-t * Y x) * w x)) (Z * (3 / 2) * ((a + t * (a * b - c ^ 2)) / ((1 + t * b) * (1 + t * b) * √(1 + t * b)))) ∧ HI (fun x => (√(X x))⁻¹ * (rexp (-t * Y x) * w x)) (ka * Z * ((1 + t * b) * √(a + t * (a * b - c ^ 2)))⁻¹)
  have B (s) (hs : 0 ≤ s) := st1 (Z := Z) (a := 1+s*a) (b := b+s*(a*b-c^2)) hY Y0 (fun x => mul_nonneg (exp_pos (-s*X x)).le (w0 x)) (by positivity) (by positivity) fun t ht => (h s hs t ht).cg (fun x => by ring) (by congr 2; /-> s : ℝ;  hs : 0 ≤ s;  t : ℝ;  ht : 0 ≤ t  ⊢ 1 + t * b + s * (a + t * (a * b - c ^ 2)) = 1 + s * a + t * (b + s * (a * b - c ^ 2)) -/ ring)
  --> B : ∀ (s : ℝ), 0 ≤ s → HI (fun x => Y x * (rexp (-s * X x) * w x)) (Z * (3 / 2) * ((b + s * (a * b - c ^ 2)) / ((1 + s * a) * (1 + s * a) * √(1 + s * a)))) ∧ HI (fun x => (√(Y x))⁻¹ * (rexp (-s * X x) * w x)) (ka * Z * ((1 + s * a) * √(b + s * (a * b - c ^ 2)))⁻¹)
  have d (a b : ℝ) := ((hasDerivAt_id' (0:ℝ)).mul_const b).const_add a
  --> d : ∀ (a b : ℝ), HasDerivAt (fun x => a + x * b) (1 * b) 0
  have sw {f g : W → ℝ} {v} (h : HI (fun x => f x * (g x * w x)) v) : HI (fun x => g x * (f x * w x)) v := h.cg (fun x => by ring) rfl
  have ip (X : W → ℝ) (x) : 0 ≤ (√(X x))⁻¹ * w x := mul_nonneg (by positivity) (w0 x)
  obtain ⟨p, hp, pa⟩ : ∃ r, 0 < r ∧ r^2 = a := ⟨√a, by positivity, sq_sqrt ha.le⟩
  obtain ⟨q, hq, qb⟩ : ∃ r, 0 < r ∧ r^2 = b := ⟨√b, by positivity, sq_sqrt hb.le⟩
  have sa : √a = p := pa ▸ sqrt_sq hp.le
  have sb : √b = q := qb ▸ sqrt_sq hq.le
  have tr : ∀ k : Fin 3, k = 0 ∨ k = 1 ∨ k = 2 := by decide
  rcases tr k with rfl|rfl|rfl <;> rcases tr l with rfl|rfl|rfl <;> simp only [fk, m1, cv]
  --> ⊢ HI (fun x => 1 * (1 * w x)) (Z * (1 * 1 + 0))
  · exact (h 0 le_rfl 0 le_rfl).cg (by simp) (by simp [pw])
  --> ⊢ HI (fun x => 1 * (Y x * w x)) (Z * (1 * (3 / 2 * b) + 0))
  · exact (B 0 le_rfl).1.cg (by simp) (by simp; /-> ⊢ Z * (3 / 2) * b = Z * (3 / 2 * b) -/ ring)
  --> ⊢ HI (fun x => 1 * ((√(Y x))⁻¹ * w x)) (Z * (1 * (ka * (√b)⁻¹) + 0))
  · exact (B 0 le_rfl).2.cg (by simp) (by simp; /-> ⊢ ka * Z * (√b)⁻¹ = Z * (ka * (√b)⁻¹) -/ ring)
  --> ⊢ HI (fun x => X x * (1 * w x)) (Z * (3 / 2 * a * 1 + 0))
  · exact (A 0 le_rfl).1.cg (by simp) (by simp; /-> ⊢ Z * (3 / 2) * a = Z * (3 / 2 * a) -/ ring)
  --> ⊢ HI (fun x => X x * (Y x * w x)) (Z * (3 / 2 * a * (3 / 2 * b) + 3 / 2 * c ^ 2))
  · refine (sw (lap1 hY Y0 (fun x => mul_nonneg (X0 x) (w0 x)) (fun t ht => sw (A t ht).1) (((d _ _).div (((d _ _).mul (d _ _)).mul ((d _ _).sqrt (by simp))) (by simp)).const_mul _))).cg (fun _ => rfl) ?_
    --> ⊢ -(Z * (3 / 2) * ((1 * (a * b - c ^ 2) * (((fun x => 1 + x * b) * fun x => 1 + x * b) * fun y => √(1 + y * b)) 0 - (a + 0 * (a * b - c ^ 2)) * ((1 * b * (1 + 0 * b) + (1 + 0 * b) * (1 * b)) * √(1 + 0 * b) + ((fun x => 1 + x * b) * fun x => 1 + x * b) 0 * (1 * b / (2 * √(1 + 0 * b))))) / (((fun x => 1 + x * b) * fun x => 1 + x * b) * fun y => √(1 + y * b)) 0 ^ 2)) = Z * …
    simp; /-> ⊢ -(Z * (3 / 2) * (a * b - c ^ 2 - a * (b + b + b / 2))) = Z * (3 / 2 * a * (3 / 2 * b) + 3 / 2 * c ^ 2) -/ ring
  --> ⊢ HI (fun x => X x * ((√(Y x))⁻¹ * w x)) (Z * (3 / 2 * a * (ka * (√b)⁻¹) + -ka / 2 * c ^ 2 * (√b)⁻¹ ^ 3))
  · refine (lap1 hX X0 (ip Y) (fun t ht => sw (B t ht).2) ((((d _ _).mul ((d _ _).sqrt (by positivity))).inv (by dsimp; positivity)).const_mul _)).cg (fun _ => rfl) ?_
    --> ⊢ -(ka * Z * (-(1 * a * √(b + 0 * (a * b - c ^ 2)) + (1 + 0 * a) * (1 * (a * b - c ^ 2) / (2 * √(b + 0 * (a * b - c ^ 2))))) / ((fun x => 1 + x * a) * fun y => √(b + y * (a * b - c ^ 2))) 0 ^ 2)) = Z * …
    simp [sb]; subst qb; field_simp; ring
  --> ⊢ HI (fun x => (√(X x))⁻¹ * (1 * w x)) (Z * (ka * (√a)⁻¹ * 1 + 0))
  · exact (A 0 le_rfl).2.cg (by simp) (by simp; /-> ⊢ ka * Z * (√a)⁻¹ = Z * (ka * (√a)⁻¹) -/ ring)
  --> ⊢ HI (fun x => (√(X x))⁻¹ * (Y x * w x)) (Z * (ka * (√a)⁻¹ * (3 / 2 * b) + -ka / 2 * c ^ 2 * (√a)⁻¹ ^ 3))
  · refine (sw (lap1 hY Y0 (ip X) (fun t ht => sw (A t ht).2) ((((d _ _).mul ((d _ _).sqrt (by positivity))).inv (by dsimp; positivity)).const_mul _))).cg (fun _ => rfl) ?_
    --> ⊢ -(ka * Z * (-(1 * b * √(a + 0 * (a * b - c ^ 2)) + (1 + 0 * b) * (1 * (a * b - c ^ 2) / (2 * √(a + 0 * (a * b - c ^ 2))))) / ((fun x => 1 + x * b) * fun y => √(a + y * (a * b - c ^ 2))) 0 ^ 2)) = Z * …
    simp [sa]; subst pa; field_simp; ring
  --> ⊢ HI (fun x => (√(X x))⁻¹ * ((√(Y x))⁻¹ * w x)) (Z * (ka * (√a)⁻¹ * (ka * (√b)⁻¹) + ka ^ 2 * (√a)⁻¹ * (√b)⁻¹ * (asn (c * (√a)⁻¹ * (√b)⁻¹) - 1)))
  by_cases c0 : c = 0
  --> c0 : c = 0
  · refine (sw (st1 (Z := ka*Z/p) hY Y0 (ip X) one_pos hb fun t ht => (sw (A t ht).2).cg (fun _ => rfl) ?_).2).cg (fun _ => rfl) ?_
    --> t : ℝ;  ht : 0 ≤ t
    --> ⊢ ka * Z * ((1 + t * b) * √(a + t * (a * b - c ^ 2)))⁻¹ = ka * Z / p * pw (1 + t * b)
    · rw [show a+t*(a*b-c^2) = a*(1+t*b) by rw [c0]; ring, sqrt_mul ha.le, sa, pw]; /-> ⊢ ka * Z * ((1 + t * b) * (p * √(1 + t * b)))⁻¹ = ka * Z / p * ((1 + t * b) * √(1 + t * b))⁻¹ -/ field_simp
    --> ⊢ ka * (ka * Z / p) * (1 * √b)⁻¹ = Z * …
    · simp [c0, asn, sa]; /-> ⊢ ka * (ka * Z / p) * (√b)⁻¹ = Z * (ka * p⁻¹ * (ka * (√b)⁻¹)) -/ ring
  --> c0 : ¬c = 0
  refine (sw (lap2 (v := ka*Z/c*arcsin (c/p*(√b)⁻¹)) hY Y0 (ip X) (fun t ht => sw (A t ht).2) (fun s => ka*Z/c*arcsin (c/p*(s/√(1+s^2*b)))) (fun s => ?_) (by simp) (((continuous_arcsin.tendsto _).comp ((ut one_pos hb).const_mul _)).const_mul _))).cg (fun _ => rfl) ?_
  --> s : ℝ
  --> ⊢ HasDerivAt (fun s => ka * Z / c * arcsin (c / p * (s / √(1 + s ^ 2 * b)))) (ka * Z * ((1 + s ^ 2 * b) * √(a + s ^ 2 * (a * b - c ^ 2)))⁻¹) s
  · have p1 : 0 < 1+s^2*b := by positivity
    have p2 : 0 < a+s^2*(a*b-c^2) := by positivity
    have e : 1-(c/p*(s/√(1+s^2*b)))^2 = (a+s^2*(a*b-c^2))/(a*(1+s^2*b)) := by
      rw [mul_pow, div_pow, div_pow, sq_sqrt p1.le, pa]; field_simp; /-> ⊢ a * (1 + s ^ 2 * b) - c ^ 2 * s ^ 2 = a + s ^ 2 * (a * b - c ^ 2) -/ ring
    have p3 : 0 < 1-(c/p*(s/√(1+s^2*b)))^2 := by rw [e]; /-> ⊢ 0 < (a + s ^ 2 * (a * b - c ^ 2)) / (a * (1 + s ^ 2 * b)) -/ positivity
    refine (((hasDerivAt_arcsin (fun h => by rw [h] at p3; norm_num at p3) (fun h => by rw [h] at p3; norm_num at p3)).comp s ((ud one_pos hb s).const_mul (c/p))).const_mul _).congr_deriv ?_
    --> ⊢ ka * Z / c * (1 / √(1 - (c / p * (s / √(1 + s ^ 2 * b))) ^ 2) * (c / p * (1 * pw (1 + s ^ 2 * b)))) = ka * Z * …
    rw [e, sqrt_div p2.le, sqrt_mul ha.le, sa, pw]; /-> ⊢ ka * Z / c * (1 / (√(a + s ^ 2 * (a * b - c ^ 2)) / (p * √(1 + s ^ 2 * b))) * (c / p * (1 * ((1 + s ^ 2 * b) * √(1 + s ^ 2 * b))⁻¹))) = … -/ field_simp
  --> ⊢ ka * (ka * Z / c * arcsin (c / p * (√b)⁻¹)) = Z * …
  · rw [asn, if_neg (by positivity), sa, sb, div_eq_mul_inv c]; field_simp; /-> ⊢ ka ^ 2 * Z * p * q * arcsin (c / (p * q)) = ka ^ 2 * Z * (c + (p * q * arcsin (c / (p * q)) - c)) -/ ring
end
section
variable {ι : Type} [Fintype ι] [DecidableEq ι]
def qf (P : Matrix ι ι ℝ) (y : Fin 3 → ι → ℝ) := ∑ k, y k ⬝ᵥ P *ᵥ y k
def sn (u : ι → ℝ) (y : Fin 3 → ι → ℝ) := ∑ k, (u ⬝ᵥ y k)^2
lemma sn0 (u : ι → ℝ) (y) : 0 ≤ sn u y := by unfold sn; /-> ⊢ 0 ≤ ∑ k, (u ⬝ᵥ y k) ^ 2 -/ positivity
lemma psym {P : Matrix ι ι ℝ} (h : P.PosDef) : Pᵀ = P := by simpa using h.1.eq
lemma dsym {P : Matrix ι ι ℝ} (h : P.PosDef) (u v) : u ⬝ᵥ P *ᵥ v = v ⬝ᵥ P *ᵥ u := by
  rw [dotProduct_mulVec, ← mulVec_transpose, psym h, dotProduct_comm]
variable {W : Type} [NormedAddCommGroup W] [NormedSpace ℝ W] [FiniteDimensional ℝ W] [MeasureSpace W] [BorelSpace W]
  [(volume : Measure W).IsAddHaarMeasure] (e : W ≃ₗ[ℝ] (Fin 3 → ι → ℝ)) {Z : ℝ}
open scoped MatrixOrder in
lemma gau (h1 : HI (fun x => exp (-qf 1 (e x))) Z) {P : Matrix ι ι ℝ} (hP : P.PosDef) :
    HI (fun x => exp (-qf P (e x))) (Z * pw P.det) := by
  obtain ⟨B, hB⟩ := CStarAlgebra.nonneg_iff_eq_star_mul_self.1 hP.posSemidef.nonneg
  --> B : Matrix ι ι ℝ;  hB : P = star B * B
  replace hB : P = Bᵀ * B := hB
  have dP : P.det = |B.det|^2 := by rw [hB, sq_abs]; /-> ⊢ (Bᵀ * B).det = B.det ^ 2 -/ simp [sq]
  have b0 : B.det ≠ 0 := fun h => hP.det_pos.ne' (by simp [dP, h])
  let T : W →ₗ[ℝ] W := e.symm.toLinearMap ∘ₗ (LinearMap.pi fun k : Fin 3 => (toLin' B).comp (LinearMap.proj k)) ∘ₗ e.symm.symm.toLinearMap
  have dT : LinearMap.det T = B.det^3 := by
    simp only [T]; rw [LinearMap.det_conj, LinearMap.det_pi]; /-> ⊢ ∏ i, LinearMap.det (toLin' B) = B.det ^ 3 -/ simp
  have m := Measure.map_linearMap_addHaar_eq_smul_addHaar (volume : Measure W) (f := T) (by rw [dT]; /-> ⊢ B.det ^ 3 ≠ 0 -/ positivity)
  --> m : Measure.map (⇑T) volume = ENNReal.ofReal |(LinearMap.det T)⁻¹| • volume
  have I : Integrable (fun x => exp (-qf 1 (e x))) (Measure.map T volume) := m ▸ h1.1.smul_measure (by simp)
  have mT := T.continuous_of_finiteDimensional.aemeasurable (μ := volume)
  --> mT : AEMeasurable (⇑T) volume
  refine HI.cg ⟨I.comp_aemeasurable mT, (integral_map mT I.1).symm⟩ (fun x => ?_) ?_
  --> x : W  ⊢ ((fun x => rexp (-qf 1 (e x))) ∘ ⇑T) x = rexp (-qf P (e x))
  · simp [T, qf, hB, ← mulVec_mulVec, dotProduct_mulVec _ Bᵀ, vecMul_transpose]
  --> ⊢ ∫ (y : W), rexp (-qf 1 (e y)) ∂Measure.map (⇑T) volume = Z * pw P.det
  · rw [m, integral_smul_measure, h1.2, dT, dP, pw, sqrt_sq (abs_nonneg _), ENNReal.toReal_ofReal (abs_nonneg _), abs_inv, abs_pow, smul_eq_mul]; /-> ⊢ (|B.det| ^ 3)⁻¹ * Z = Z * (|B.det| ^ 2 * |B.det|)⁻¹ -/ ring
lemma gau2 (h1 : HI (fun x => exp (-qf 1 (e x))) Z) {P : Matrix ι ι ℝ} (hP : P.PosDef) {u v : ι → ℝ} (hu : u ≠ 0) (hv : v ≠ 0) (k l) :
    HI (fun x => fk k (sn u (e x)) * (fk l (sn v (e x)) * exp (-qf P (e x))))
      (Z * pw P.det * (m1 k (u ⬝ᵥ P⁻¹ *ᵥ u) * m1 l (v ⬝ᵥ P⁻¹ *ᵥ v) + cv k l (u ⬝ᵥ P⁻¹ *ᵥ u) (v ⬝ᵥ P⁻¹ *ᵥ v) (v ⬝ᵥ P⁻¹ *ᵥ u))) := by
  have ms (u) : Measurable fun x => sn u (e x) :=
    (Continuous.comp (g := sn u) (by unfold sn; fun_prop) e.toLinearMap.continuous_of_finiteDimensional).measurable
  have sy := dsym hP.inv u v
  --> sy : u ⬝ᵥ P⁻¹ *ᵥ v = v ⬝ᵥ P⁻¹ *ᵥ u
  refine st2 (ms u) (ms v) (fun _ => sn0 _ _) (fun _ => sn0 _ _) (fun _ => (exp_pos _).le) (hP.inv.dotProduct_mulVec_pos hu) (hP.inv.dotProduct_mulVec_pos hv) ?_ (fun s hs t ht => ?_) k l
  --> ⊢ 0 ≤ star u ⬝ᵥ P⁻¹ *ᵥ u * star v ⬝ᵥ P⁻¹ *ᵥ v - (v ⬝ᵥ P⁻¹ *ᵥ u) ^ 2
  · have := discrim_le_zero (a := u ⬝ᵥ P⁻¹ *ᵥ u) (b := 2 * (v ⬝ᵥ P⁻¹ *ᵥ u)) (c := v ⬝ᵥ P⁻¹ *ᵥ v) fun x => by
      --> x : ℝ  ⊢ 0 ≤ u ⬝ᵥ P⁻¹ *ᵥ u * (x * x) + 2 * v ⬝ᵥ P⁻¹ *ᵥ u * x + v ⬝ᵥ P⁻¹ *ᵥ v
      have := hP.inv.posSemidef.dotProduct_mulVec_nonneg (x • u + v)
      --> this : 0 ≤ star (x • u + v) ⬝ᵥ P⁻¹ *ᵥ (x • u + v)
      simp [mulVec_add, mulVec_smul, sy] at this; /-> this : 0 ≤ x * (x * u ⬝ᵥ P⁻¹ *ᵥ u + v ⬝ᵥ P⁻¹ *ᵥ u) + (x * v ⬝ᵥ P⁻¹ *ᵥ u + v ⬝ᵥ P⁻¹ *ᵥ v) -/ linarith
    --> this : discrim (u ⬝ᵥ P⁻¹ *ᵥ u) (2 * v ⬝ᵥ P⁻¹ *ᵥ u) (v ⬝ᵥ P⁻¹ *ᵥ v) ≤ 0
    unfold discrim at this; simp only [star_trivial]; /-> this : (2 * v ⬝ᵥ P⁻¹ *ᵥ u) ^ 2 - 4 * u ⬝ᵥ P⁻¹ *ᵥ u * v ⬝ᵥ P⁻¹ *ᵥ v ≤ 0  ⊢ 0 ≤ u ⬝ᵥ P⁻¹ *ᵥ u * v ⬝ᵥ P⁻¹ *ᵥ v - (v ⬝ᵥ P⁻¹ *ᵥ u) ^ 2 -/ linarith
  --> s : ℝ;  hs : 0 ≤ s;  t : ℝ;  ht : 0 ≤ t
  --> ⊢ HI (fun x => rexp (-s * sn u (e x)) * (rexp (-t * sn v (e x)) * rexp (-qf P (e x)))) (Z * pw P.det * pw (1 + t * star v ⬝ᵥ P⁻¹ *ᵥ v + s * (star u ⬝ᵥ P⁻¹ *ᵥ u + t * (star u ⬝ᵥ P⁻¹ *ᵥ u * star v ⬝ᵥ P⁻¹ *ᵥ v - (v ⬝ᵥ P⁻¹ *ᵥ u) ^ 2))))
  let U : Matrix (Fin 2) ι ℝ := of ![u, v]
  have ps : (Uᵀ * diagonal ![s,t] * U).PosSemidef := (PosSemidef.diagonal (d := ![s,t]) (fun i => by fin_cases i <;> simpa)).conjTranspose_mul_mul_same U
  refine (gau e h1 (hP.add_posSemidef ps)).cg (fun x => ?_) ?_
  --> x : W  ⊢ rexp (-qf (P + Uᵀ * diagonal ![s, t] * U) (e x)) = …
  · have this (y) : y ⬝ᵥ (Uᵀ * diagonal ![s,t] * U) *ᵥ y = s*(u ⬝ᵥ y)^2+t*(v ⬝ᵥ y)^2 := by
      rw [← mulVec_mulVec, ← mulVec_mulVec, dotProduct_mulVec, vecMul_transpose, dotProduct, Fin.sum_univ_two, mulVec_diagonal, mulVec_diagonal]
      --> ⊢ (U *ᵥ y) 0 * (![s, t] 0 * (U *ᵥ y) 0) + (U *ᵥ y) 1 * (![s, t] 1 * (U *ᵥ y) 1) = s * (u ⬝ᵥ y) ^ 2 + t * (v ⬝ᵥ y) ^ 2
      simp [U]; /-> ⊢ u ⬝ᵥ y * (s * u ⬝ᵥ y) + v ⬝ᵥ y * (t * v ⬝ᵥ y) = s * (u ⬝ᵥ y) ^ 2 + t * (v ⬝ᵥ y) ^ 2 -/ ring
    simp only [← exp_add, qf, sn, add_mulVec, dotProduct_add, this, Fin.sum_univ_three]; congr 1; /-> ⊢ -(e x 0 ⬝ᵥ P *ᵥ e x 0 + (s * (u ⬝ᵥ e x 0) ^ 2 + t * (v ⬝ᵥ e x 0) ^ 2) + (e x 1 ⬝ᵥ P *ᵥ e x 1 + (s * (u ⬝ᵥ e x 1) ^ 2 + t * (v ⬝ᵥ e x 1) ^ 2)) + (e x 2 ⬝ᵥ P *ᵥ e x 2 + (s * (u ⬝ᵥ e x 2) ^ 2 + t * (v ⬝ᵥ e x 2) ^ 2))) = -s * ((u ⬝ᵥ e x 0) ^ 2 + (u ⬝ᵥ e x 1) ^ 2 + (u ⬝ᵥ e x 2) ^ 2) + (-t * ((v ⬝ᵥ e x 0) ^ 2 + (v ⬝ᵥ e x 1) ^ 2 + (v ⬝ᵥ e x 2) ^ 2) + -(e x 0 ⬝ᵥ P *ᵥ e x 0 + e x 1 ⬝ᵥ P *ᵥ e x 1 + e x 2 ⬝ᵥ P *ᵥ e x 2)) -/ ring
  --> ⊢ Z * pw (P + Uᵀ * diagonal ![s, t] * U).det = Z * pw P.det * …
  · have this (i j) : (U * P⁻¹ * Uᵀ) i j = ![u,v] i ⬝ᵥ P⁻¹ *ᵥ ![u,v] j := by rw [dotProduct_mulVec]; /-> ⊢ (U * P⁻¹ * Uᵀ) i j = ![u, v] i ᵥ* P⁻¹ ⬝ᵥ ![u, v] j -/ rfl
    rw [det_add_mul _ _ hP.det_pos.ne'.isUnit, pw_mul hP.det_pos.le, ← mul_assoc, ← Matrix.mul_assoc, det_fin_two]
    --> ⊢ Z * pw P.det * pw ((1 + U * P⁻¹ * Uᵀ * diagonal ![s, t]) 0 0 * (1 + U * P⁻¹ * Uᵀ * diagonal ![s, t]) 1 1 - (1 + U * P⁻¹ * Uᵀ * diagonal ![s, t]) 0 1 * (1 + U * P⁻¹ * Uᵀ * diagonal ![s, t]) 1 0) = …
    congr 2; simp only [Matrix.add_apply, mul_diagonal, this]; simp [sy]; /-> ⊢ (1 + u ⬝ᵥ P⁻¹ *ᵥ u * s) * (1 + v ⬝ᵥ P⁻¹ *ᵥ v * t) - v ⬝ᵥ P⁻¹ *ᵥ u * t * (v ⬝ᵥ P⁻¹ *ᵥ u * s) = 1 + t * v ⬝ᵥ P⁻¹ *ᵥ v + s * (u ⬝ᵥ P⁻¹ *ᵥ u + t * (u ⬝ᵥ P⁻¹ *ᵥ u * v ⬝ᵥ P⁻¹ *ᵥ v - (v ⬝ᵥ P⁻¹ *ᵥ u) ^ 2)) -/ ring
end
end S
end

open MeasureTheory Real Filter Topology Matrix
noncomputable section
namespace S
abbrev I9 := Fin 3 × Fin 3
abbrev E := EuclideanSpace ℝ I9
abbrev V3 := Fin 3 → ℝ
abbrev M3 := Matrix (Fin 3) (Fin 3) ℝ
def co : E ≃ₗ[ℝ] (Fin 3 → V3) where
  toFun y k a := y (a,k)
  invFun f := WithLp.toLp 2 fun i => f i.2 i.1
  map_add' _ _ := rfl
  map_smul' _ _ := rfl
  left_inv _ := rfl
  right_inv _ := rfl
@[simp] lemma co_ap (y k a) : co y k a = y (a,k) := rfl
def ee (i : I9) : E := EuclideanSpace.single i 1
def pd (f : E → ℝ) (i : I9) (y : E) := fderiv ℝ f y (ee i)
def n2 (y : E) := ∑ i, y i ^ 2
lemma n2_eq (y) : n2 y = ‖y‖^2 := by simp [n2, EuclideanSpace.norm_sq_eq]
lemma n20 (y) : 0 ≤ n2 y := by rw [n2_eq]; /-> ⊢ 0 ≤ ‖y‖ ^ 2 -/ positivity
def rr (u : V3) (y : E) := √(sn u (co y))
@[fun_prop] lemma cd_co {n} (i) : ContDiff ℝ n fun y : E => y i := (EuclideanSpace.proj i : E →L[ℝ] ℝ).contDiff
@[fun_prop] lemma cd_n2 {n} : ContDiff ℝ n n2 := by unfold n2; /-> ⊢ ContDiff ℝ n fun y => ∑ i, y.ofLp i ^ 2 -/ fun_prop
@[fun_prop] lemma c_n2 : Continuous n2 := by unfold n2; fun_prop
/-- gradient at a point -/
def HG (f : E → ℝ) (g : I9 → ℝ) (y : E) : Prop := ∃ L : E →L[ℝ] ℝ, HasFDerivAt f L y ∧ ∀ i, L (ee i) = g i
section
variable {f g : E → ℝ} {a b : I9 → ℝ} {y : E}
lemma HG.pd (h : HG f a y) (i) : pd f i y = a i := by obtain ⟨L, h, e⟩ := h; /-> L : E →L[ℝ] ℝ;  h : HasFDerivAt f L y;  e : ∀ (i : I9), L (ee i) = a i -/ rw [S.pd, h.fderiv, e]
lemma hg (h : DifferentiableAt ℝ f y) : HG f (fun i => pd f i y) y := ⟨_, h.hasFDerivAt, fun _ => rfl⟩
lemma hg1 (h : ContDiff ℝ 1 f) (y) : HG f (fun i => pd f i y) y := hg (h.differentiable one_ne_zero y)
lemma HG.cg (h : HG f a y) (e : ∀ i, a i = b i) : HG f b y := funext e ▸ h
lemma HG.const (c : ℝ) : HG (fun _ => c) (fun _ => 0) y := ⟨_, hasFDerivAt_const _ _, by simp⟩
lemma HG.co (j) : HG (fun y => y j) (fun i => if j = i then 1 else 0) y := ⟨_, (EuclideanSpace.proj j : E →L[ℝ] ℝ).hasFDerivAt, by simp [ee]⟩
lemma HG.add : HG f a y → HG g b y → HG (fun x => f x + g x) (fun i => a i + b i) y
  | ⟨_, h, e⟩, ⟨_, k, d⟩ => ⟨_, h.add k, by simp [e, d]⟩
lemma HG.sub : HG f a y → HG g b y → HG (fun x => f x - g x) (fun i => a i - b i) y
  | ⟨_, h, e⟩, ⟨_, k, d⟩ => ⟨_, h.sub k, by simp [e, d]⟩
lemma HG.mul : HG f a y → HG g b y → HG (fun x => f x * g x) (fun i => f y * b i + g y * a i) y
  | ⟨_, h, e⟩, ⟨_, k, d⟩ => ⟨_, h.mul k, by simp [e, d]⟩
lemma HG.cm (h : HG f a y) (c : ℝ) : HG (fun x => c * f x) (fun i => c * a i) y := ((HG.const c).mul h).cg (by simp)
lemma HG.comp {φ : ℝ → ℝ} {c} : HG f a y → HasDerivAt φ c (f y) → HG (fun x => φ (f x)) (fun i => c * a i) y
  | ⟨_, h, e⟩, k => ⟨_, k.comp_hasFDerivAt y h, by simp [e]⟩
lemma HG.sum {ι} (s : Finset ι) {f : ι → E → ℝ} {a : ι → I9 → ℝ} (h : ∀ j, HG (f j) (a j) y) :
    HG (fun x => ∑ j ∈ s, f j x) (fun i => ∑ j ∈ s, a j i) y := by
  choose L h e using h; /-> L : ι → E →L[ℝ] ℝ;  h : ∀ (j : ι), HasFDerivAt (f j) (L j) y;  e : ∀ (j : ι) (i : I9), (L j) (ee i) = a j i -/ exact ⟨_, HasFDerivAt.fun_sum fun j _ => h j, by simp [e]⟩
lemma HG.sc {c : ℝ} : HG f a (c • y) → HG (fun x => f (c • x)) (fun i => c * a i) y
  | ⟨_, h, e⟩ => ⟨_, h.comp y ((hasFDerivAt_id y).const_smul c), by simp [e]⟩
lemma hg_n2 (y) : HG n2 (fun i => 2 * y i) y :=
  (HG.sum _ fun j => (HG.co j).comp (hasDerivAt_pow 2 _)).cg fun i => by simp
lemma hg_lin (u : V3) (k y) : HG (fun y => u ⬝ᵥ co y k) (fun i => if k = i.2 then u i.1 else 0) y :=
  (HG.sum _ fun a => (HG.co (a,k)).cm (u a)).cg fun ⟨a, l⟩ => by by_cases h : k = l <;> simp [h]
lemma hg_sn (u : V3) (y) : HG (fun y => sn u (co y)) (fun i => 2 * u i.1 * (u ⬝ᵥ co y i.2)) y :=
  (HG.sum _ fun k => (hg_lin u k y).comp (hasDerivAt_pow 2 _)).cg fun i => by simp; /-> ⊢ 2 * u ⬝ᵥ co y i.2 * u i.1 = 2 * u i.1 * u ⬝ᵥ co y i.2 -/ ring
lemma c_pd (h : ContDiff ℝ 1 f) (i) : Continuous (pd f i) := (h.continuous_fderiv one_ne_zero).clm_apply continuous_const
lemma pd0 (h : y ∉ tsupport f) (i) : pd f i y = 0 := by simp [pd, fderiv_of_notMem_tsupport ℝ h]
def Z9 : ℝ := π ^ (9/2:ℝ)
lemma Z9p : 0 < Z9 := by unfold Z9; positivity
lemma gi {c : ℝ} (h : 0 < c) : HI (fun y => exp (-c * n2 y)) ((π/c)^(9/2:ℝ)) := by
  have : ∫ y, exp (-c * n2 y) = (π/c)^(9/2:ℝ) := by
    simp only [n2_eq]; rw [GaussianFourier.integral_rexp_neg_mul_sq_norm h]; /-> ⊢ (π / c) ^ (↑(Module.finrank ℝ E) / 2) = (π / c) ^ (9 / 2) -/ simp
  exact ⟨.of_integral_ne_zero (by rw [this]; positivity), this⟩
lemma qf1 (y) : qf 1 (co y) = n2 y := by
  simp [qf, n2, dotProduct, Fintype.sum_prod_type_right, sq]
lemma g1 : HI (fun y => exp (-qf 1 (co y))) Z9 := (gi one_pos).cg (by simp [qf1]) (by simp [Z9])
def Dec (f : E → ℝ) : Prop := Continuous f ∧ ∃ C c : ℝ, 0 < c ∧ ∀ y, |f y| ≤ C * exp (-c * n2 y)
lemma Dec.cg (h : Dec f) (e : ∀ y, f y = g y) : Dec g := funext e ▸ h
lemma Dec.bd (h : Dec f) : ∃ C, ∀ y, |f y| ≤ C := by
  obtain ⟨_, C, c, hc, h⟩ := h
  --> left✝ : Continuous f;  C c : ℝ;  hc : 0 < c;  h : ∀ (y : E), |f y| ≤ C * rexp (-c * n2 y)
  refine ⟨|C| * 1, fun y => (h y).trans (mul_le_mul (le_abs_self _) (exp_le_one_iff.2 (by nlinarith [n20 y])) (exp_pos _).le (abs_nonneg _))⟩
lemma Dec.bm (h : Dec f) (c : Continuous g) (b : ∃ C, ∀ y, |g y| ≤ C) : Dec fun y => g y * f y := by
  obtain ⟨k, C, d, hc, h⟩ := h; obtain ⟨B, b⟩ := b
  --> k : Continuous f;  C d : ℝ;  hc : 0 < d;  h : ∀ (y : E), |f y| ≤ C * rexp (-d * n2 y);  B : ℝ
  --> b : ∀ (y : E), |g y| ≤ B
  refine ⟨c.mul k, B*C, d, hc, fun y => ?_⟩
  --> y : E  ⊢ |(fun y => g y * f y) y| ≤ B * C * rexp (-d * n2 y)
  rw [abs_mul, mul_assoc]; /-> ⊢ |g y| * |f y| ≤ B * (C * rexp (-d * n2 y)) -/ exact mul_le_mul (b y) (h y) (abs_nonneg _) ((abs_nonneg _).trans (b y))
lemma Dec.mul (h : Dec f) (k : Dec g) : Dec fun y => f y * g y := k.bm h.1 h.bd
lemma Dec.sq (h : Dec f) : Dec fun y => f y ^ 2 := (h.mul h).cg fun _ => by ring
lemma Dec.cm (h : Dec f) (c : ℝ) : Dec fun y => c * f y := h.bm continuous_const ⟨_, fun _ => le_rfl⟩
lemma Dec.add : Dec f → Dec g → Dec fun y => f y + g y := by
  rintro ⟨k, C, c, hc, h⟩ ⟨k', D, d, hd, h'⟩
  --> k : Continuous f;  C c : ℝ;  hc : 0 < c;  h : ∀ (y : E), |f y| ≤ C * rexp (-c * n2 y)
  --> k' : Continuous g;  D d : ℝ;  hd : 0 < d;  h' : ∀ (y : E), |g y| ≤ D * rexp (-d * n2 y)
  refine ⟨k.add k', |C|+|D|, min c d, lt_min hc hd, fun y => (abs_add_le _ _).trans ((add_le_add (h y) (h' y)).trans ?_)⟩
  --> y : E  ⊢ C * rexp (-c * n2 y) + D * rexp (-d * n2 y) ≤ (|C| + |D|) * rexp (-min c d * n2 y)
  have := n20 y
  --> this : 0 ≤ n2 y
  rw [add_mul]; /-> ⊢ C * rexp (-c * n2 y) + D * rexp (-d * n2 y) ≤ |C| * rexp (-min c d * n2 y) + |D| * rexp (-min c d * n2 y) -/ gcongr <;> first | exact le_abs_self _ | simp
lemma Dec.sum {ι} (s : Finset ι) {f : ι → E → ℝ} (h : ∀ i ∈ s, Dec (f i)) : Dec fun y => ∑ i ∈ s, f i y :=
  (Finset.sum_induction f Dec (fun _ _ => Dec.add) ⟨continuous_const, 0, 1, one_pos, by simp⟩ h).cg (by simp)
lemma dec_g {c : ℝ} (h : 0 < c) : Dec fun y => exp (-c * n2 y) := ⟨by fun_prop, 1, c, h, by simp⟩
lemma Dec.co (h : Dec f) (i) : Dec fun y => y i * f y := by
  obtain ⟨k, C, c, hc, h⟩ := h
  --> k : Continuous f;  C c : ℝ;  hc : 0 < c;  h : ∀ (y : E), |f y| ≤ C * rexp (-c * n2 y)
  refine ⟨by fun_prop, (1+2/c)*C, c/2, by positivity, fun y => ?_⟩
  --> y : E  ⊢ |(fun y => y.ofLp i * f y) y| ≤ (1 + 2 / c) * C * rexp (-(c / 2) * n2 y)
  have a : y i^2 ≤ n2 y := Finset.single_le_sum (f := fun i => y i^2) (fun _ _ => sq_nonneg _) (Finset.mem_univ i)
  have b : |y i| ≤ (1+2/c) * exp (c/2*n2 y) := by
    refine le_trans ?_ (mul_le_mul_of_nonneg_left (add_one_le_exp _) (by positivity))
    --> ⊢ |y.ofLp i| ≤ (1 + 2 / c) * (c / 2 * n2 y + 1)
    rw [show (1+2/c)*(c/2*n2 y+1) = 1+n2 y+(2/c+c/2*n2 y) by field_simp; /-> ⊢ (c + 2) * (c * n2 y + 2) = 2 * c * (1 + n2 y) + (2 ^ 2 + c ^ 2 * n2 y) -/ ring]
    --> ⊢ |y.ofLp i| ≤ 1 + n2 y + (2 / c + c / 2 * n2 y)
    have := n20 y
    --> this : 0 ≤ n2 y
    have : 0 ≤ 2/c+c/2*n2 y := by positivity
    nlinarith [sq_abs (y i), sq_nonneg (|y i|-1)]
  rw [abs_mul]; refine (mul_le_mul b (h y) (abs_nonneg _) (by positivity)).trans_eq ?_
  --> ⊢ (1 + 2 / c) * rexp (c / 2 * n2 y) * (C * rexp (-c * n2 y)) = (1 + 2 / c) * C * rexp (-(c / 2) * n2 y)
  rw [mul_mul_mul_comm, ← exp_add]; congr 2; /-> ⊢ c / 2 * n2 y + -c * n2 y = -(c / 2) * n2 y -/ ring
lemma Dec.lin (h : Dec f) (u : V3) (k) : Dec fun y => (u ⬝ᵥ S.co y k) * f y :=
  (Dec.sum .univ fun a _ => (h.co (a,k)).cm (u a)).cg (by simp [dotProduct, Finset.sum_mul, mul_assoc])
lemma dec_cs (c : Continuous f) (h : HasCompactSupport f) : Dec f := by
  obtain ⟨C, hC⟩ := (h.mul_right (f' := fun y => exp (n2 y))).exists_bound_of_continuous (by fun_prop)
  --> C : ℝ;  hC : ∀ (x : E), ‖(f * fun y => rexp (n2 y)) x‖ ≤ C
  refine ⟨c, C, 1, one_pos, fun y => ?_⟩
  --> y : E  ⊢ |f y| ≤ C * rexp (-1 * n2 y)
  rw [neg_one_mul, exp_neg, le_mul_inv_iff₀ (exp_pos _)]; /-> ⊢ |f y| * rexp (n2 y) ≤ C -/ simpa using hC y
lemma Dec.fk (h : Dec f) {u v : V3} (hu : u ≠ 0) (hv : v ≠ 0) (k l) :
    Integrable fun y => fk k (sn u (S.co y)) * (fk l (sn v (S.co y)) * f y) := by
  obtain ⟨cf, C, c, hc, h⟩ := h
  --> cf : Continuous f;  C c : ℝ;  hc : 0 < c;  h : ∀ (y : E), |f y| ≤ C * rexp (-c * n2 y)
  have e (y) : qf (c • 1) (S.co y) = c * n2 y := by simp [← qf1, qf, smul_mulVec, Finset.mul_sum]
  refine ((gau2 S.co g1 (PosDef.one.smul hc) hu hv k l).1.bdd_mul (f := fun y => f y / exp (-c*n2 y)) (c := C) (Measurable.aestronglyMeasurable (by fun_prop)) (.of_forall fun y => ?_)).congr (.of_forall fun y => ?_)
  --> y : E  ⊢ ‖f y / rexp (-c * n2 y)‖ ≤ C
  · rw [norm_div, norm_of_nonneg (exp_pos _).le, div_le_iff₀ (exp_pos _)]; /-> ⊢ ‖f y‖ ≤ C * rexp (-c * n2 y) -/ exact h y
  --> y : E
  --> ⊢ (fun x => f x / rexp (-c * n2 x) * (S.fk k (sn u (S.co x)) * (S.fk l (sn v (S.co x)) * rexp (-qf (c • 1) (S.co x))))) y = … y
  · simp only [e, neg_mul]; /-> ⊢ f y / rexp (-(c * n2 y)) * (S.fk k (sn u (S.co y)) * (S.fk l (sn v (S.co y)) * rexp (-(c * n2 y)))) = … -/ field_simp
lemma Dec.int (h : Dec f) : Integrable f := by simpa [S.fk] using h.fk (u := 1) (v := 1) one_ne_zero one_ne_zero 0 0
lemma Dec.ir (h : Dec f) {u : V3} (hu : u ≠ 0) : Integrable fun y => (rr u y)⁻¹ * f y := by simpa [S.fk, rr] using h.fk hu hu 0 2
structure Gd (f : E → ℝ) : Prop where
  c : ContDiff ℝ 1 f
  d : Dec f
  p : ∀ i, Dec (pd f i)
lemma gd_mk {a : E → I9 → ℝ} (c : ContDiff ℝ 1 f) (d : Dec f) (h : ∀ y, HG f (a y) y) (p : ∀ i, Dec fun y => a y i) : Gd f :=
  ⟨c, d, fun i => (p i).cg fun y => ((h y).pd i).symm⟩
lemma gd_cs (c : ContDiff ℝ 1 f) (h : HasCompactSupport f) : Gd f :=
  ⟨c, dec_cs c.continuous h, fun i => dec_cs (c_pd c i) (h.fderiv_apply ℝ _)⟩
lemma Gd.add (h : Gd f) (k : Gd g) : Gd fun y => f y + g y :=
  gd_mk (h.c.add k.c) (h.d.add k.d) (fun y => (hg1 h.c y).add (hg1 k.c y)) fun i => (h.p i).add (k.p i)
lemma Gd.cm (h : Gd f) (c : ℝ) : Gd fun y => c * f y :=
  gd_mk (contDiff_const.mul h.c) (h.d.cm c) (fun y => (hg1 h.c y).cm c) fun i => (h.p i).cm c
lemma Gd.co (h : Gd f) (j) : Gd fun y => y j * f y :=
  gd_mk ((cd_co j).mul h.c) (h.d.co j) (fun y => (HG.co j).mul (hg1 h.c y)) fun i => ((h.p i).co j).add ((h.d.cm _).cg fun _ => mul_comm _ _)
lemma Gd.sum {ι} (s : Finset ι) {f : ι → E → ℝ} (h : ∀ i ∈ s, Gd (f i)) : Gd fun y => ∑ i ∈ s, f i y := by
  rw [← Finset.sum_fn]; /-> ⊢ Gd (∑ c ∈ s, f c) -/ exact Finset.sum_induction f Gd (fun _ _ => Gd.add) (gd_cs contDiff_const .zero) h
lemma Gd.ibp (h : Gd f) (k : Gd g) (i) : HI (fun y => f y * pd g i y + pd f i y * g y) 0 := by
  refine ((hi (h.d.mul (k.p i)).int).add (hi ((h.p i).mul k.d).int)).cg (fun _ => rfl) (eq_neg_iff_add_eq_zero.1 ?_)
  --> ⊢ ∫ (x : E), f x * pd g i x = -∫ (x : E), pd f i x * g x
  exact integral_mul_fderiv_eq_neg_fderiv_mul_of_integrable ((h.p i).mul k.d).int (h.d.mul (k.p i)).int (h.d.mul k.d).int (fun y _ => h.c.differentiable one_ne_zero y) (fun y _ => k.c.differentiable one_ne_zero y)
lemma hg_g (c : ℝ) (y) : HG (fun y => exp (c * n2 y)) (fun i => 2*c * (y i * exp (c * n2 y))) y :=
  (((hg_n2 y).cm c).comp (Real.hasDerivAt_exp _)).cg fun i => by ring
lemma gd_g {c : ℝ} (h : 0 < c) : Gd fun y => exp (-c * n2 y) :=
  gd_mk (by fun_prop) (dec_g h) (hg_g _) fun i => ((dec_g h).co i).cm _
lemma gmom {c : ℝ} (h : 0 < c) (i j) : HI (fun y : E => y i * y j * exp (-c * n2 y)) (if j = i then (π/c)^(9/2:ℝ)/(2*c) else 0) := by
  refine ((((gi h).mul (if j = i then 1 else 0)).sub ?_).mul (2*c)⁻¹ (f := fun y => _ - ((if j = i then 1 else 0) - 2*c*y i*y j) * exp (-c*n2 y)) (a := _ - 0)).cg (fun y => by field_simp; ring) (by split_ifs <;> ring)
  --> ⊢ HI (fun x => ((if j = i then 1 else 0) - 2 * c * x.ofLp i * x.ofLp j) * rexp (-c * n2 x)) 0
  have G := gd_g (half_pos h)
  --> G : Gd fun y => rexp (-(c / 2) * n2 y)
  refine ((G.co j).ibp G i).cg (fun y => ?_) rfl
  --> y : E
  --> ⊢ y.ofLp j * rexp (-(c / 2) * n2 y) * pd (fun y => rexp (-(c / 2) * n2 y)) i y + pd (fun y => y.ofLp j * rexp (-(c / 2) * n2 y)) i y * rexp (-(c / 2) * n2 y) = ((if j = i then 1 else 0) - 2 * c * y.ofLp i * y.ofLp j) * rexp (-c * n2 y)
  rw [(hg_g _ y).pd, ((HG.co j).mul (hg_g _ y)).pd, show -c*n2 y = -(c/2)*n2 y + -(c/2)*n2 y by ring, exp_add]; /-> ⊢ y.ofLp j * rexp (-(c / 2) * n2 y) * (2 * -(c / 2) * (y.ofLp i * rexp (-(c / 2) * n2 y))) + (y.ofLp j * (2 * -(c / 2) * (y.ofLp i * rexp (-(c / 2) * n2 y))) + rexp (-(c / 2) * n2 y) * if j = i then 1 else 0) * rexp (-(c / 2) * n2 y) = … * (rexp (-(c / 2) * n2 y) * rexp (-(c / 2) * n2 y)) -/ ring
lemma sn_ae {u : V3} (hu : u ≠ 0) : ∀ᵐ y : E, 0 < sn u (co y) := by
  let L : E →ₗ[ℝ] ℝ := ⟨⟨fun y => u ⬝ᵥ co y 0, by simp⟩, by simp⟩
  have := Measure.addHaar_submodule volume (LinearMap.ker L) fun h => hu (by
    --> h : L.ker = ⊤  ⊢ u = 0
    have : L (co.symm fun _ => u) = 0 := by rw [LinearMap.ker_eq_top.1 h]; /-> ⊢ 0 (co.symm fun x => u) = 0 -/ rfl
    --> this : L (co.symm fun x => u) = 0
    simpa [L] using this)
  --> this : volume ↑L.ker = 0
  filter_upwards [measure_eq_zero_iff_ae_notMem.1 this] with y hy
  --> y : E;  hy : y ∉ ↑L.ker
  have : u ⬝ᵥ co y 0 ≠ 0 := hy
  rw [sn, Fin.sum_univ_three]; /-> ⊢ 0 < (u ⬝ᵥ co y 0) ^ 2 + (u ⬝ᵥ co y 1) ^ 2 + (u ⬝ᵥ co y 2) ^ 2 -/ positivity
end
end S
end

open MeasureTheory Real Filter Topology Matrix
noncomputable section
namespace S
def LL (f : E → ℝ) := LocallyLipschitz f
section
variable {f g : E → ℝ}
lemma ll_cd (h : ContDiff ℝ 1 f) : LL f := h.locallyLipschitz
lemma ll_c (c : ℝ) : LL fun _ => c := ll_cd contDiff_const
lemma LL.c (h : LL f) : Continuous f := LocallyLipschitz.continuous h
lemma LL.mul (h : LL f) (k : LL g) : LL fun y => f y * g y :=
  (ContDiff.locallyLipschitz (𝕂 := ℝ) (f := fun p : ℝ × ℝ => p.1*p.2) (by fun_prop)).comp (LocallyLipschitz.prodMk h k)
lemma LL.add (h : LL f) (k : LL g) : LL fun y => f y + g y := LocallyLipschitz.add h k
lemma LL.sub (h : LL f) (k : LL g) : LL fun y => f y - g y := LocallyLipschitz.sub h k
lemma LL.max (h : LL f) (k : LL g) : LL fun y => max (f y) (g y) := LocallyLipschitz.max h k
lemma LL.sum {ι} (s : Finset ι) {f : ι → E → ℝ} (h : ∀ i, LL (f i)) : LL fun y => ∑ i ∈ s, f i y := by
  classical
  induction s using Finset.induction with
  --> ⊢ LL fun y => ∑ i ∈ ∅, f i y
  | empty => simpa using ll_c 0
  --> a : ι;  n : a ∉ s;  k : LL fun y => ∑ i ∈ s, f i y  ⊢ LL fun y => ∑ i ∈ insert a s, f i y
  | insert a s n k => simpa [n] using (h a).add k
lemma LL.ball (h : LL f) (R) : ∃ K, LipschitzOnWith K f (Metric.closedBall 0 R) :=
  (LocallyLipschitz.locallyLipschitzOn h).exists_lipschitzOnWith_of_compact (isCompact_closedBall _ _)
lemma LL.ae (h : LL f) : ∀ᵐ y, DifferentiableAt ℝ f y := by
  have := ae_all_iff.2 fun n : ℕ => (h.ball n).choose_spec.ae_differentiableWithinAt_of_mem (μ := volume)
  --> this : ∀ᵐ (a : E), ∀ (i : ℕ), a ∈ Metric.closedBall 0 ↑i → DifferentiableWithinAt ℝ f (Metric.closedBall 0 ↑i) a
  filter_upwards [this] with y H
  --> y : E
  --> H : ∀ (i : ℕ), y ∈ Metric.closedBall 0 ↑i → DifferentiableWithinAt ℝ f (Metric.closedBall 0 ↑i) y
  obtain ⟨n, hn⟩ := exists_nat_gt ‖y‖
  --> n : ℕ;  hn : ‖y‖ < ↑n
  exact (H n (by simpa using hn.le)).differentiableAt (Metric.closedBall_mem_nhds_of_mem (by simpa))
lemma LL.lip (h : LL f) (s : HasCompactSupport f) : ∃ K, LipschitzWith K f := by
  obtain ⟨R, -, hR⟩ := s.exists_pos_le_norm
  --> R : ℝ;  hR : ∀ (x : E), R ≤ ‖x‖ → f x = 0
  obtain ⟨K, hK⟩ := h.ball (R+1)
  --> K : NNReal;  hK : LipschitzOnWith K f (Metric.closedBall 0 (R + 1))
  obtain ⟨C, hC⟩ := s.exists_bound_of_continuous h.c
  --> C : ℝ;  hC : ∀ (x : E), ‖f x‖ ≤ C
  have C0 := (norm_nonneg _).trans (hC 0)
  --> C0 : 0 ≤ C
  refine ⟨_, LipschitzWith.of_dist_le' (K := K+C) fun x y => ?_⟩
  --> x y : E  ⊢ dist (f x) (f y) ≤ (↑K + C) * dist x y
  wlog l : ‖x‖ ≤ ‖y‖ generalizing x y
  --> this : ∀ (x y : E), ‖x‖ ≤ ‖y‖ → dist (f x) (f y) ≤ (↑K + C) * dist x y;  l : ¬‖x‖ ≤ ‖y‖
  · rw [dist_comm, dist_comm x]; /-> ⊢ dist (f y) (f x) ≤ (↑K + C) * dist y x -/ exact this _ _ (by linarith)
  --> l : ‖x‖ ≤ ‖y‖
  have d0 := dist_nonneg (x := x) (y := y)
  --> d0 : 0 ≤ dist x y
  by_cases a : ‖y‖ ≤ R+1
  --> a : ‖y‖ ≤ R + 1
  · have := hK.dist_le_mul x (by simp; linarith) y (by simpa); /-> this : dist (f x) (f y) ≤ ↑K * dist x y -/ nlinarith
  --> a : ¬‖y‖ ≤ R + 1
  rw [hR y (by linarith)]
  --> ⊢ dist (f x) 0 ≤ (↑K + C) * dist x y
  by_cases b : R ≤ ‖x‖
  --> b : R ≤ ‖x‖
  · rw [hR x b, dist_self]; /-> ⊢ 0 ≤ (↑K + C) * dist x y -/ positivity
  --> b : ¬R ≤ ‖x‖
  have : 1 ≤ dist x y := by rw [dist_eq_norm']; /-> ⊢ 1 ≤ ‖y - x‖ -/ linarith [norm_sub_norm_le y x]
  rw [dist_zero_right]; /-> ⊢ ‖f x‖ ≤ (↑K + C) * dist x y -/ nlinarith [hC x, K.coe_nonneg]
@[fun_prop] lemma m_pd (f i) : Measurable (pd f i) := measurable_fderiv_apply_const _ _ _
lemma LL.pb (h : LL f) (s : HasCompactSupport f) (i) : ∃ C, ∀ y, ‖pd f i y‖ ≤ C := by
  obtain ⟨K, k⟩ := h.lip s
  --> K : NNReal;  k : LipschitzWith K f
  exact ⟨_, fun y => (fderiv ℝ f y).le_of_opNorm_le (norm_fderiv_le_of_lipschitz ℝ k) (ee i)⟩
lemma LL.pm (h : LL f) (s : HasCompactSupport f) (i) (k : Integrable g) : Integrable fun y => pd f i y * g y :=
  k.bdd_mul (m_pd _ _).aestronglyMeasurable (ae_of_all _ (h.pb s i).choose_spec)
lemma LL.i0 (h : LL f) (s : HasCompactSupport f) (i) : HI (pd f i) 0 := by
  constructor
  --> ⊢ Integrable (pd f i) volume
  · refine (h.pm s i ((integrable_indicator_iff s.measurableSet).2 (integrableOn_const (C := (1:ℝ)) s.measure_lt_top.ne))).congr (ae_of_all _ fun y => ?_)
    --> y : E  ⊢ (fun y => pd f i y * (tsupport f).indicator (fun x => 1) y) y = pd f i y
    by_cases a : y ∈ tsupport f
    --> a : y ∈ tsupport f
    · simp [a]
    --> a : y ∉ tsupport f
    · simp [pd0 a]
  --> ⊢ ∫ (x : E), pd f i x = 0
  obtain ⟨K, k⟩ := h.lip s
  --> K : NNReal;  k : LipschitzWith K f
  have := LipschitzWith.integral_lineDeriv_mul_eq (μ := volume) (LipschitzWith.const (1:ℝ)) k s (-ee i)
  --> this : ∫ (x : E), lineDeriv ℝ (fun x => 1) x (-ee i) * f x = ∫ (x : E), lineDeriv ℝ f x (- -ee i) * 1
  have z (x v : E) : lineDeriv ℝ (fun _ => (1:ℝ)) x v = 0 := by simp [lineDeriv]
  --> z : ∀ (x v : E), lineDeriv ℝ (fun x => 1) x v = 0
  simp only [z, zero_mul, integral_zero, neg_neg, mul_one] at this
  --> this : 0 = ∫ (x : E), lineDeriv ℝ f x (ee i)
  rw [this]; /-> ⊢ ∫ (x : E), pd f i x = ∫ (x : E), lineDeriv ℝ f x (ee i) -/ exact integral_congr_ae (h.ae.mono fun y d => d.lineDeriv_eq_fderiv.symm)
@[fun_prop] lemma cd_lin {n} (u : V3) (k) : ContDiff ℝ n fun y => u ⬝ᵥ co y k := by simp only [dotProduct, co_ap]; /-> ⊢ ContDiff ℝ n fun y => ∑ i, u i * y.ofLp (i, k) -/ fun_prop
@[fun_prop] lemma cd_sn {n} (u : V3) : ContDiff ℝ n fun y => sn u (co y) := by simp only [sn, dotProduct, co_ap]; /-> ⊢ ContDiff ℝ n fun y => ∑ k, (∑ i, u i * y.ofLp (i, k)) ^ 2 -/ fun_prop
def nv (u : V3) (i : I9) (y : E) := u i.1 * (u ⬝ᵥ co y i.2)
lemma nv2 (u y) : ∑ i, nv u i y ^2 = (u ⬝ᵥ u) * sn u (co y) := by
  simp only [nv, Fintype.sum_prod_type, sn, Fin.sum_univ_three, dotProduct]; ring
lemma uu0 (u : V3) : 0 ≤ u ⬝ᵥ u := Finset.sum_nonneg fun _ _ => mul_self_nonneg _
def nr (u : V3) (i : I9) (y : E) := nv u i y * (rr u y)⁻¹
lemma hg_rr {u y} (h : 0 < sn u (co y)) : HG (rr u) (fun i => nr u i y) y :=
  ((hg_sn u y).comp (hasDerivAt_sqrt h.ne')).cg fun i => by simp only [nr, nv, rr]; /-> ⊢ 1 / (2 * √(sn u (co y))) * (2 * u i.1 * u ⬝ᵥ co y i.2) = u i.1 * u ⬝ᵥ co y i.2 * (√(sn u (co y)))⁻¹ -/ ring
lemma barta (h : LL f) (s : HasCompactSupport f) {u : V3} (hu : u ≠ 0) :
    HI (fun y => ∑ i, pd f i y * nr u i y + 2 * (u ⬝ᵥ u) * ((rr u y)⁻¹ * f y)) 0 := by
  let r (e : ℝ) (y : E) := (√(sn u (co y) + e))⁻¹
  let F (e : ℝ) (y : E) := ∑ i, pd f i y * (nv u i y * r e y) + (3 - sn u (co y) * r e y^2) * (u ⬝ᵥ u) * (r e y * f y)
  have A (e) (he : 0 < e) : HI (F e) 0 := by
    have p (y) : 0 < sn u (co y) + e := by linarith [sn0 u (co y)]
    have q (y) := (sqrt_pos.2 (p y)).ne'
    --> q : ∀ (y : E), √(sn u (co y) + e) ≠ 0
    have c (i) : ContDiff ℝ 1 fun y => nv u i y * r e y := (contDiff_const.mul (cd_lin _ _)).mul ((((cd_sn u).add contDiff_const).sqrt fun y => (p y).ne').inv q)
    have H := HI.sum Finset.univ fun i _ => (h.mul (ll_cd (c i))).i0 s.mul_right i
    --> H : HI (fun x => ∑ i, pd (fun y => f y * (nv u i y * r e y)) i x) (∑ i, 0)
    have : (fun y => ∑ i, pd (fun y => f y * (nv u i y * r e y)) i y) =ᵐ[volume] F e := by
      filter_upwards [h.ae] with y d
      --> y : E;  d : DifferentiableAt ℝ f y  ⊢ ∑ i, pd (fun y => f y * (nv u i y * r e y)) i y = F e y
      have this (i : I9) : pd (fun y => f y * (nv u i y * r e y)) i y = pd f i y * (nv u i y * r e y) + (f y * r e y * (u i.1 * u i.1) - f y * r e y^3 * nv u i y^2) := by
        refine (((hg d).mul (((hg_lin u i.2 y).cm (u i.1)).mul ((hg_sn u y).comp ((((hasDerivAt_id' _).add_const e).sqrt (p y).ne').fun_inv (q y))))).pd i).trans ?_
        --> ⊢ f y * (u i.1 * u ⬝ᵥ co y i.2 * (-(1 / (2 * √(sn u (co y) + e))) / √(sn u (co y) + e) ^ 2 * (2 * u i.1 * u ⬝ᵥ co y i.2)) + (√(sn u (co y) + e))⁻¹ * (u i.1 * if i.2 = i.2 then u i.1 else 0)) + u i.1 * u ⬝ᵥ co y i.2 * (√(sn u (co y) + e))⁻¹ * pd f i y = …
        simp only [nv, r, if_true]; /-> ⊢ f y * (… + (√(sn u (co y) + e))⁻¹ * (u i.1 * u i.1)) + … = pd f i y * (u i.1 * u ⬝ᵥ co y i.2 * (√(sn u (co y) + e))⁻¹) + (f y * (√(sn u (co y) + e))⁻¹ * (u i.1 * u i.1) - f y * (√(sn u (co y) + e))⁻¹ ^ 3 * (u i.1 * u ⬝ᵥ co y i.2) ^ 2) -/ ring
      simp only [this, Finset.sum_add_distrib, Finset.sum_sub_distrib, ← Finset.mul_sum, nv2, F]
      --> ⊢ ∑ x, pd f x y * (nv u x y * r e y) + (f y * r e y * ∑ i, u i.1 * u i.1 - f y * r e y ^ 3 * (u ⬝ᵥ u * sn u (co y))) = ∑ i, pd f i y * (nv u i y * r e y) + (3 - sn u (co y) * r e y ^ 2) * u ⬝ᵥ u * (r e y * f y)
      congr 1; simp only [Fintype.sum_prod_type, Fin.sum_univ_three, dotProduct]; /-> ⊢ f y * r e y * (u 0 * u 0 + u 0 * u 0 + u 0 * u 0 + (u 1 * u 1 + u 1 * u 1 + u 1 * u 1) + (u 2 * u 2 + u 2 * u 2 + u 2 * u 2)) - f y * r e y ^ 3 * ((u 0 * u 0 + u 1 * u 1 + u 2 * u 2) * sn u (co y)) = (3 - sn u (co y) * r e y ^ 2) * (u 0 * u 0 + u 1 * u 1 + u 2 * u 2) * (r e y * f y) -/ ring
    exact ⟨H.1.congr this, by rw [← integral_congr_ae this, H.2]; /-> ⊢ ∑ i, 0 = 0 -/ simp⟩
  let B (y) := ∑ i, ‖pd f i y‖ * √(u ⬝ᵥ u) + 3 * ‖u ⬝ᵥ u‖ * ‖(rr u y)⁻¹ * f y‖
  have Bi : Integrable B := (integrable_finset_sum _ fun i _ => (h.i0 s i).1.norm.mul_const _).add (((dec_cs h.c s).ir hu).norm.const_mul _)
  have Bd (e) (he : 0 ≤ e) : ∀ᵐ y, ‖F e y‖ ≤ B y := by
    filter_upwards [sn_ae hu] with y p
    --> y : E;  p : 0 < sn u (co y)
    have a : sn u (co y) * r e y^2 ≤ 1 := by
      simp only [r]; rw [inv_pow, sq_sqrt (by positivity), mul_inv_le_iff₀ (by positivity)]; /-> ⊢ sn u (co y) ≤ 1 * (sn u (co y) + e) -/ linarith
    refine norm_add_le_of_le (norm_sum_le_of_le _ fun i _ => ?_) ?_
    --> i : I9;  x✝ : i ∈ Finset.univ  ⊢ ‖pd f i y * (nv u i y * r e y)‖ ≤ ‖pd f i y‖ * √(u ⬝ᵥ u)
    · rw [norm_mul]; gcongr; apply abs_le_sqrt
      --> ⊢ (nv u i y * r e y) ^ 2 ≤ u ⬝ᵥ u
      have := (Finset.single_le_sum (f := fun i => nv u i y^2) (fun _ _ => sq_nonneg _) (Finset.mem_univ i)).trans (nv2 u y).le
      --> this : nv u i y ^ 2 ≤ u ⬝ᵥ u * sn u (co y)
      nlinarith [uu0 u, mul_le_mul_of_nonneg_right this (sq_nonneg (r e y))]
    --> ⊢ ‖(3 - sn u (co y) * r e y ^ 2) * u ⬝ᵥ u * (r e y * f y)‖ ≤ 3 * ‖u ⬝ᵥ u‖ * ‖(rr u y)⁻¹ * f y‖
    · simp only [norm_mul]; gcongr
      --> ⊢ ‖3 - sn u (co y) * r e y ^ 2‖ ≤ 3
      · rw [norm_of_nonneg (by linarith)]; /-> ⊢ 3 - sn u (co y) * r e y ^ 2 ≤ 3 -/ exact sub_le_self _ (by positivity)
      --> ⊢ ‖r e y‖ ≤ ‖(rr u y)⁻¹‖
      · simp only [r, rr]; rw [norm_of_nonneg (by positivity), norm_of_nonneg (by positivity)]; gcongr; /-> ⊢ sn u (co y) ≤ sn u (co y) + e -/ linarith
  have T : Tendsto (fun e => ∫ y, F e y) (𝓝[>] 0) (𝓝 (∫ y, F 0 y)) := by
    refine tendsto_integral_filter_of_dominated_convergence B (eventually_nhdsWithin_of_forall fun e he => (A e he).1.1) (eventually_nhdsWithin_of_forall fun e he => Bd e (le_of_lt he)) Bi ?_
    --> ⊢ ∀ᵐ (a : E), Tendsto (fun n => F n a) (𝓝[>] 0) (𝓝 (F 0 a))
    filter_upwards [sn_ae hu] with y p
    --> y : E;  p : 0 < sn u (co y)  ⊢ Tendsto (fun n => F n y) (𝓝[>] 0) (𝓝 (F 0 y))
    have : ContinuousAt (fun e => r e y) 0 := ContinuousAt.inv₀ (by fun_prop) (by positivity)
    have c : Continuous fun r : ℝ => ∑ i, pd f i y * (nv u i y * r) + (3 - sn u (co y) * r^2) * (u ⬝ᵥ u) * (r * f y) := by fun_prop
    exact (c.continuousAt.comp this).mono_left nhdsWithin_le_nhds
  have z : ∫ y, F 0 y = 0 := tendsto_nhds_unique T (tendsto_const_nhds.congr' (eventually_nhdsWithin_of_forall fun e he => (A e he).2.symm))
  have m : Measurable (F 0) := by
    have := h.c.measurable
    --> this : Measurable f
    simp only [F, r, nv, sn, dotProduct, co_ap]; /-> ⊢ Measurable fun y => ∑ i, pd f i y * ((u i.1 * ∑ i_1, u i_1 * y.ofLp (i_1, i.2)) * (√(∑ k, (∑ i, u i * y.ofLp (i, k)) ^ 2 + 0))⁻¹) + ((3 - (∑ k, (∑ i, u i * y.ofLp (i, k)) ^ 2) * (√(∑ k, (∑ i, u i * y.ofLp (i, k)) ^ 2 + 0))⁻¹ ^ 2) * ∑ i, u i * u i) * ((√(∑ k, (∑ i, u i * y.ofLp (i, k)) ^ 2 + 0))⁻¹ * f y) -/ fun_prop
  have : F 0 =ᵐ[volume] fun y => ∑ i, pd f i y * nr u i y + 2 * (u ⬝ᵥ u) * ((rr u y)⁻¹ * f y) := by
    filter_upwards [sn_ae hu] with y p
    --> y : E;  p : 0 < sn u (co y)  ⊢ F 0 y = ∑ i, pd f i y * nr u i y + 2 * u ⬝ᵥ u * ((rr u y)⁻¹ * f y)
    simp only [F, r, nr, rr, add_zero, inv_pow, sq_sqrt p.le, mul_inv_cancel₀ p.ne']; /-> ⊢ ∑ x, pd f x y * (nv u x y * (√(sn u (co y)))⁻¹) + (3 - 1) * u ⬝ᵥ u * ((√(sn u (co y)))⁻¹ * f y) = ∑ x, pd f x y * (nv u x y * (√(sn u (co y)))⁻¹) + 2 * u ⬝ᵥ u * ((√(sn u (co y)))⁻¹ * f y) -/ ring
  exact ⟨(Bi.mono' m.aestronglyMeasurable (Bd 0 le_rfl)).congr this, by rw [← integral_congr_ae this, z]⟩
end
lemma HI.pr {X Y} [MeasureSpace X] [MeasureSpace Y] [SigmaFinite (volume : Measure X)] [SigmaFinite (volume : Measure Y)] {f : X → ℝ} {g : Y → ℝ} {a b} (h : HI f a) (k : HI g b) : HI (fun p : X × Y => f p.1 * g p.2) (a*b) :=
  ⟨h.1.mul_prod k.1, by rw [← h.2, ← k.2]; exact integral_prod_mul f g⟩
lemma HI.le {X} [MeasureSpace X] {f g : X → ℝ} {a b} (h : HI f a) (k : HI g b) (l : ∀ x, f x ≤ g x) : a ≤ b := by
  rw [← h.2, ← k.2]; exact integral_mono h.1 k.1 l
lemma HI.nn {X} [MeasureSpace X] {f : X → ℝ} {a} (h : HI f a) (l : ∀ x, 0 ≤ f x) : 0 ≤ a := h.2 ▸ integral_nonneg l
lemma HI.eq {X} [MeasureSpace X] {f g : X → ℝ} {a} (h : HI f a) (l : ∀ x, f x = g x) : ∫ x, g x = a := (h.cg l rfl).2
instance haarEE : (volume : Measure (E × E)).IsAddHaarMeasure := Measure.prod.instIsAddHaarMeasure _ _
lemma chg {X Y : Type} [NormedAddCommGroup X] [NormedSpace ℝ X] [FiniteDimensional ℝ X] [MeasureSpace X] [BorelSpace X] [(volume : Measure X).IsAddHaarMeasure]
    [NormedAddCommGroup Y] [NormedSpace ℝ Y] [FiniteDimensional ℝ Y] [MeasureSpace Y] [BorelSpace Y] [(volume : Measure Y).IsAddHaarMeasure] (e : X ≃ₗ[ℝ] Y) :
    ∃ c : ℝ, 0 < c ∧ ∀ F a, HI F a → HI (fun x => F (e x)) (c*a) := by
  let L := e.toContinuousLinearEquiv
  have h := Measure.isAddLeftInvariant_eq_smul (volume.map L) volume
  --> h : Measure.map (⇑L) volume = (Measure.map (⇑L) volume).addHaarScalarFactor volume • volume
  have m : MeasurableEmbedding L := L.toHomeomorph.measurableEmbedding
  have p := Measure.addHaarScalarFactor_pos_of_isAddHaarMeasure (volume.map L) volume
  --> p : 0 < (Measure.map (⇑L) volume).addHaarScalarFactor volume
  generalize Measure.addHaarScalarFactor (volume.map L) volume = c at h p
  --> c : NNReal;  h : Measure.map (⇑L) volume = c • volume;  p : 0 < c
  refine ⟨c, p, fun F a k => ⟨m.integrable_map_iff.1 ?_, (m.integral_map F).symm.trans ?_⟩⟩
  --> F : Y → ℝ;  a : ℝ;  k : HI F a  ⊢ Integrable F (Measure.map (⇑L) volume)
  · rw [h]; /-> ⊢ Integrable F (c • volume) -/ exact k.1.smul_measure_nnreal
  --> F : Y → ℝ;  a : ℝ;  k : HI F a  ⊢ ∫ (y : Y), F y ∂Measure.map (⇑L) volume = ↑c * a
  · rw [h, integral_smul_nnreal_measure, k.2]; /-> ⊢ c • a = ↑c * a -/ rfl
def rot (b : ℝ) : (E × E) →ₗ[ℝ] E × E where
  toFun p := (cos b • p.1 + sin b • p.2, cos b • p.2 - sin b • p.1)
  map_add' _ _ := by ext <;> simp <;> ring
  map_smul' _ _ := by ext <;> simp <;> ring
lemma rotI {c : ℝ} (hc : 0 < c) (b) {F : E × E → ℝ} {a} (h : HI (fun p => F p * (exp (-c*n2 p.1) * exp (-c*n2 p.2))) a) :
    HI (fun p => F (rot b p) * (exp (-c*n2 p.1) * exp (-c*n2 p.2))) a := by
  have sc := sin_sq_add_cos_sq b
  --> sc : sin b ^ 2 + cos b ^ 2 = 1
  have i : Function.LeftInverse (rot (-b)) (rot b) := fun p => by
    --> p : E × E  ⊢ (rot (-b)) ((rot b) p) = p
    ext i <;> simp [rot]
    --> i : I9
    --> ⊢ cos b * (cos b * p.1.ofLp i) + cos b * (sin b * p.2.ofLp i) + -(sin b * (cos b * p.2.ofLp i - sin b * p.1.ofLp i)) = p.1.ofLp i
    · linear_combination p.1 i * sc
    --> i : I9
    --> ⊢ cos b * (cos b * p.2.ofLp i - sin b * p.1.ofLp i) + (sin b * (cos b * p.1.ofLp i) + sin b * (sin b * p.2.ofLp i)) = p.2.ofLp i
    · linear_combination p.2 i * sc
  have w (p) : exp (-c*n2 (rot b p).1) * exp (-c*n2 (rot b p).2) = exp (-c*n2 p.1) * exp (-c*n2 p.2) := by
    simp only [← exp_add, ← mul_add, n2, ← Finset.sum_add_distrib]; congr 3; ext i; simp [rot]; /-> i : I9  ⊢ (cos b * p.1.ofLp i + sin b * p.2.ofLp i) ^ 2 + (cos b * p.2.ofLp i - sin b * p.1.ofLp i) ^ 2 = p.1.ofLp i ^ 2 + p.2.ofLp i ^ 2 -/ linear_combination (p.1 i^2+p.2 i^2)*sc
  obtain ⟨k, -, H⟩ := chg (LinearEquiv.ofInjectiveEndo _ i.injective)
  --> k : ℝ
  --> H : ∀ (F : E × E → ℝ) (a : ℝ), HI F a → HI (fun x => F ((LinearEquiv.ofInjectiveEndo (rot b) ⋯) x)) (k * a)
  have g := (gi hc).pr (gi hc)
  --> g : HI (fun p => rexp (-c * n2 p.1) * rexp (-c * n2 p.2)) ((π / c) ^ (9 / 2) * (π / c) ^ (9 / 2))
  have := ((H _ _ g).eq w).symm.trans g.2
  --> this : k * ((π / c) ^ (9 / 2) * (π / c) ^ (9 / 2)) = (π / c) ^ (9 / 2) * (π / c) ^ (9 / 2)
  have k1 : k = 1 := (mul_eq_right₀ (by positivity)).1 this
  exact (H _ _ h).cg (fun p => congrArg (_ * ·) (w p)) (by simp [k1])
lemma poin {c : ℝ} (hc : 0 < c) {u : E → ℝ} (h : LL u) (s : HasCompactSupport u) (ev : ∀ y, u (-y) = u y) :
    ∃ a, HI (fun y => ∑ i, pd u i y * (pd u i y * exp (-c*n2 y))) a ∧
    4*c*((∫ y, u y * (u y * exp (-c*n2 y))) - (∫ y, u y * exp (-c*n2 y))^2 / (π/c)^(9/2:ℝ)) ≤ a := by
  have g := gi hc
  --> g : HI (fun y => rexp (-c * n2 y)) ((π / c) ^ (9 / 2))
  have gm := gmom hc
  --> gm : ∀ (i j : I9), HI (fun y => y.ofLp i * y.ofLp j * rexp (-c * n2 y)) (if j = i then (π / c) ^ (9 / 2) / (2 * c) else 0)
  have Zp : 0 < (π/c)^(9/2:ℝ) := by positivity
  generalize (π/c)^(9/2:ℝ) = Z at *
  --> Z : ℝ;  g : HI (fun y => rexp (-c * n2 y)) Z
  --> gm : ∀ (i j : I9), HI (fun y => y.ofLp i * y.ofLp j * rexp (-c * n2 y)) (if j = i then Z / (2 * c) else 0)
  --> Zp : 0 < Z  ⊢ ∃ a, … ∧ 4 * c * (… - … / Z) ≤ a
  have I (i j) := hi (h.pm s i (h.pm s j g.1))
  --> I : ∀ (i j : I9), HI (fun y => pd u i y * (pd u j y * rexp (-c * n2 y))) (∫ (x : E), pd u i x * (pd u j x * rexp (-c * n2 x)))
  refine ⟨_, HI.sum _ fun i _ => I i i, ?_⟩
  --> ⊢ … ≤ ∑ i, ∫ (x : E), pd u i x * (pd u i x * rexp (-c * n2 x))
  have uc := h.c
  --> uc : Continuous u
  have du := dec_cs uc s
  --> du : Dec u
  have i1 := hi (du.mul (dec_g hc)).int
  --> i1 : HI (fun y => u y * rexp (-c * n2 y)) (∫ (x : E), u x * rexp (-c * n2 x))
  have i2 := hi (du.mul (du.mul (dec_g hc))).int
  --> i2 : HI (fun y => u y * (u y * rexp (-c * n2 y))) (∫ (x : E), u x * (u x * rexp (-c * n2 x)))
  generalize ∫ y, u y * exp (-c*n2 y) = m at *
  --> m : ℝ;  i1 : HI (fun y => u y * rexp (-c * n2 y)) m  ⊢ 4 * c * (… - m ^ 2 / Z) ≤ …
  generalize ∫ y, u y * (u y * exp (-c*n2 y)) = m2 at *
  --> m2 : ℝ;  i2 : HI (fun y => u y * (u y * rexp (-c * n2 y))) m2
  --> ⊢ 4 * c * (m2 - m ^ 2 / Z) ≤ ∑ i, ∫ (x : E), pd u i x * (pd u i x * rexp (-c * n2 x))
  let W (p : E × E) := exp (-c*n2 p.1) * exp (-c*n2 p.2)
  let U (a : ℝ) (p : E × E) := u (cos a • p.1 + sin a • p.2)
  have UR (a b p) : U a (rot b p) = U (a+b) p := by
    simp only [U]; congr 1; ext i; simp [rot, cos_add, sin_add]; /-> i : I9  ⊢ cos a * (cos b * p.1.ofLp i) + cos a * (sin b * p.2.ofLp i) + sin a * (cos b * p.2.ofLp i - sin b * p.1.ofLp i) = (cos a * cos b - sin a * sin b) * p.1.ofLp i + (sin a * cos b + cos a * sin b) * p.2.ofLp i -/ ring
  obtain ⟨C, hC⟩ := s.exists_bound_of_continuous uc
  --> C : ℝ;  hC : ∀ (x : E), ‖u x‖ ≤ C
  have J (a b d e) : Integrable fun p => (U a p - U b p) * (U d p - U e p) * W p :=
    (g.pr g).1.bdd_mul (Continuous.aestronglyMeasurable (by fun_prop)) (ae_of_all _ fun p => norm_mul_le_of_le (norm_sub_le_of_le (hC _) (hC _)) (norm_sub_le_of_le (hC _) (hC _)))
  let v (a p) := U a p - U (π/2+a) p
  let cc (a) := ∫ p, v a p * v 0 p * W p
  have K (a b) : HI (fun p => v (a+b) p * v b p * W p) (cc a) :=
    (rotI hc b (hi (J a (π/2+a) 0 (π/2+0)))).cg (fun p => by simp only [v, UR, add_assoc, zero_add, W]) rfl
  have N : cc 0 = m2*Z+Z*m2-2*(m*m) := (((i2.pr g).add (g.pr i2)).sub ((i1.pr i1).mul 2)).eq fun p => by simp [v, U, W]; /-> p : E × E  ⊢ u p.1 * (u p.1 * rexp (-(c * n2 p.1))) * rexp (-(c * n2 p.2)) + rexp (-(c * n2 p.1)) * (u p.2 * (u p.2 * rexp (-(c * n2 p.2)))) - 2 * (u p.1 * rexp (-(c * n2 p.1)) * (u p.2 * rexp (-(c * n2 p.2)))) = (u p.1 - u p.2) * (u p.1 - u p.2) * (rexp (-(c * n2 p.1)) * rexp (-(c * n2 p.2))) -/ ring
  have W0 (p) : 0 ≤ W p := by positivity
  have N0 : 0 ≤ cc 0 := integral_nonneg fun p => mul_nonneg (mul_self_nonneg _) (W0 p)
  let t (n : ℕ) := π/2*(1/2)^n
  have t0 (n) : 0 < t n := by positivity
  have t1 (n) : t n ≤ π/2 := mul_le_of_le_one_right (by positivity) (pow_le_one₀ (by norm_num) (by norm_num))
  have c0 (n) : 0 ≤ cos (t n) := cos_nonneg_of_mem_Icc ⟨by linarith [t0 n, pi_pos], t1 n⟩
  have s0 (n) : 0 < sin (t n) := sin_pos_of_pos_of_lt_pi (t0 n) (by linarith [t1 n, pi_pos])
  have A (n) : cc (t n) ≤ cc 0 * cos (2*t n) := by
    induction n with
    | zero =>
      --> ⊢ cc (t 0) ≤ cc 0 * cos (2 * t 0)
      have : cc (π/2) = -1 * cc 0 := ((K 0 0).mul (-1)).eq fun p => by simp [v, U, ev]; /-> p : E × E  ⊢ -((u p.1 - u p.2) * (u p.1 - u p.2) * W p) = (u p.2 - u p.1) * (u p.1 - u p.2) * W p -/ ring
      simp [t, this, show 2*(π/2) = π by ring]
    | succ n ih =>
      --> ih : cc (t n) ≤ cc 0 * cos (2 * t n)  ⊢ cc (t (n + 1)) ≤ cc 0 * cos (2 * t (n + 1))
      have e : t (n+1) + t (n+1) = t n := by simp only [t]; /-> ⊢ π / 2 * (1 / 2) ^ (n + 1) + π / 2 * (1 / 2) ^ (n + 1) = π / 2 * (1 / 2) ^ n -/ ring
      generalize t (n+1) = a at e
      --> a : ℝ;  e : a + a = t n  ⊢ cc a ≤ cc 0 * cos (2 * a)
      rw [two_mul, e]; rw [cos_two_mul] at ih
      --> ih : cc (t n) ≤ cc 0 * (2 * cos (t n) ^ 2 - 1)  ⊢ cc a ≤ cc 0 * cos (t n)
      have := discrim_le_zero (a := cc 0) (b := 4*cc a) (c := 2*cc 0+2*cc (t n)) fun k => by
        --> k : ℝ  ⊢ 0 ≤ cc 0 * (k * k) + 4 * cc a * k + (2 * cc 0 + 2 * cc (t n))
        have := ((((((K 0 0).add (K 0 (t n))).add ((K 0 a).mul (k*k))).add ((K (t n) 0).mul 2)).add ((K a 0).mul (2*k))).add ((K a a).mul (2*k))).nn fun p => by
          --> p : E × E
          --> ⊢ 0 ≤ v (0 + 0) p * v 0 p * W p + v (0 + t n) p * v (t n) p * W p + k * k * (v (0 + a) p * v a p * W p) + 2 * (v (t n + 0) p * v 0 p * W p) + 2 * k * (v (a + 0) p * v 0 p * W p) + 2 * k * (v (a + a) p * v a p * W p)
          simp only [add_zero, zero_add, e]; /-> ⊢ 0 ≤ v 0 p * v 0 p * W p + v (t n) p * v (t n) p * W p + k * k * (v a p * v a p * W p) + 2 * (v (t n) p * v 0 p * W p) + 2 * k * (v a p * v 0 p * W p) + 2 * k * (v (t n) p * v a p * W p) -/ linarith [mul_nonneg (sq_nonneg (v 0 p + v (t n) p + k * v a p)) (W0 p)]
        --> this : 0 ≤ cc 0 + cc 0 + k * k * cc 0 + 2 * cc (t n) + 2 * k * cc a + 2 * k * cc a
        linarith
      --> this : discrim (cc 0) (4 * cc a) (2 * cc 0 + 2 * cc (t n)) ≤ 0
      unfold discrim at this
      --> this : (4 * cc a) ^ 2 - 4 * cc 0 * (2 * cc 0 + 2 * cc (t n)) ≤ 0
      exact (abs_le_of_sq_le_sq' (by linarith [mul_le_mul_of_nonneg_left ih N0]) (mul_nonneg N0 (c0 n))).2
  have B (n) : cc 0 ≤ ∫ p, ((U (t n) p - U 0 p)/sin (t n))^2 * W p := by
    have A := A n; have s0 := s0 n
    --> A : cc (t n) ≤ cc 0 * cos (2 * t n);  s0 : 0 < sin (t n)
    generalize t n = a at *
    --> a : ℝ;  A : cc a ≤ cc 0 * cos (2 * a);  s0 : 0 < sin a
    --> ⊢ cc 0 ≤ ∫ (p : E × E), ((U a p - U 0 p) / sin a) ^ 2 * W p
    have D := hi (J a 0 a 0)
    --> D : HI (fun p => (U a p - U 0 p) * (U a p - U 0 p) * W p) (∫ (x : E × E), (U a x - U 0 x) * (U a x - U 0 x) * W x)
    have := (((K 0 0).add (K 0 a)).sub ((K a 0).mul 2)).le ((D.add (rotI hc (π/2) D)).mul 2) fun p => by
      --> p : E × E
      --> ⊢ v (0 + 0) p * v 0 p * W p + v (0 + a) p * v a p * W p - 2 * (v (a + 0) p * v 0 p * W p) ≤ 2 * ((U a p - U 0 p) * (U a p - U 0 p) * W p + (U a ((rot (π / 2)) p) - U 0 ((rot (π / 2)) p)) * (U a ((rot (π / 2)) p) - U 0 ((rot (π / 2)) p)) * (rexp (-c * n2 p.1) * rexp (-c * n2 p.2)))
      simp only [add_zero, zero_add, v, UR, add_comm a]
      --> ⊢ (U 0 p - U (π / 2) p) * (U 0 p - U (π / 2) p) * W p + (U a p - U (π / 2 + a) p) * (U a p - U (π / 2 + a) p) * W p - 2 * ((U a p - U (π / 2 + a) p) * (U 0 p - U (π / 2) p) * W p) ≤ 2 * (… + (U (π / 2 + a) p - U (π / 2) p) * (U (π / 2 + a) p - U (π / 2) p) * …)
      have := mul_nonneg (sq_nonneg (U a p - U 0 p + U (π/2+a) p - U (π/2) p)) (W0 p)
      --> this : 0 ≤ (U a p - U 0 p + U (π / 2 + a) p - U (π / 2) p) ^ 2 * W p
      simp only [W] at this ⊢; linarith
    --> this : cc 0 + cc 0 - 2 * cc a ≤ 2 * ((∫ (x : E × E), (U a x - U 0 x) * (U a x - U 0 x) * W x) + ∫ (x : E × E), (U a x - U 0 x) * (U a x - U 0 x) * W x)
    rw [(D.mul (sin a^2)⁻¹).eq (fun p => by ring), le_inv_mul_iff₀ (by positivity), sin_sq]
    --> ⊢ (1 - cos a ^ 2) * cc 0 ≤ ∫ (x : E × E), (U a x - U 0 x) * (U a x - U 0 x) * W x
    rw [cos_two_mul] at A; /-> A : cc a ≤ cc 0 * (2 * cos a ^ 2 - 1) -/ linarith
  obtain ⟨L, hL⟩ := h.lip s
  --> L : NNReal;  hL : LipschitzWith L u
  have gn := HI.sum Finset.univ fun i _ => gm i i
  --> gn : HI (fun x => ∑ i, x.ofLp i * x.ofLp i * rexp (-c * n2 x)) (∑ i, if i = i then Z / (2 * c) else 0)
  have gn : HI (fun y : E => ‖y‖^2 * exp (-c*n2 y)) _ := gn.cg (fun y => by rw [← n2_eq, ← Finset.sum_mul]; simp only [n2, sq]) rfl
  --> gn : HI (fun y => ‖y‖ ^ 2 * rexp (-c * n2 y)) (∑ i, if i = i then Z / (2 * c) else 0)
  have T : Tendsto (fun n => ∫ p, ((U (t n) p - U 0 p)/sin (t n))^2 * W p) atTop (𝓝 (∫ p : E × E, fderiv ℝ u p.1 p.2^2 * W p)) := by
    refine tendsto_integral_of_dominated_convergence _ (fun n => Continuous.aestronglyMeasurable (by fun_prop)) (((gn.pr g).add (g.pr gn)).mul (2*L^2)).1 (fun n => ae_of_all _ fun p => ?_) ?_
    --> n : ℕ;  p : E × E
    --> ⊢ ‖…‖ ≤ 2 * ↑L ^ 2 * (‖p.1‖ ^ 2 * rexp (-c * n2 p.1) * rexp (-c * n2 p.2) + rexp (-c * n2 p.1) * (‖p.2‖ ^ 2 * rexp (-c * n2 p.2)))
    · have s0 := s0 n; have c0 := c0 n
      --> s0 : 0 < sin (t n);  c0 : 0 ≤ cos (t n)
      generalize t n = a at *
      --> a : ℝ;  s0 : 0 < sin a;  c0 : 0 ≤ cos a  ⊢ ‖((U a p - U 0 p) / sin a) ^ 2 * W p‖ ≤ …
      have : |(U a p - U 0 p)/sin a| ≤ L*(‖p.1‖+‖p.2‖) := by
        rw [abs_div, abs_of_pos s0, div_le_iff₀ s0, mul_assoc]
        --> ⊢ |U a p - U 0 p| ≤ ↑L * ((‖p.1‖ + ‖p.2‖) * sin a)
        refine (hL.dist_le_mul _ _).trans (mul_le_mul_of_nonneg_left ?_ L.2)
        --> ⊢ dist (cos a • p.1 + sin a • p.2) (cos 0 • p.1 + sin 0 • p.2) ≤ (‖p.1‖ + ‖p.2‖) * sin a
        rw [dist_eq_norm, show cos a • p.1 + sin a • p.2 - (cos 0 • p.1 + sin 0 • p.2) = sin a • p.2 - (1-cos a) • p.1 by rw [cos_zero, sin_zero]; /-> ⊢ cos a • p.1 + sin a • p.2 - (1 • p.1 + 0 • p.2) = sin a • p.2 - (1 - cos a) • p.1 -/ module]
        --> ⊢ ‖sin a • p.2 - (1 - cos a) • p.1‖ ≤ (‖p.1‖ + ‖p.2‖) * sin a
        refine (norm_sub_le _ _).trans ?_
        --> ⊢ ‖sin a • p.2‖ + ‖(1 - cos a) • p.1‖ ≤ (‖p.1‖ + ‖p.2‖) * sin a
        rw [norm_smul, norm_smul, norm_of_nonneg s0.le, norm_of_nonneg (sub_nonneg.2 (cos_le_one a))]
        --> ⊢ sin a * ‖p.2‖ + (1 - cos a) * ‖p.1‖ ≤ (‖p.1‖ + ‖p.2‖) * sin a
        have : 1-cos a ≤ sin a := by nlinarith only [sin_sq_add_cos_sq a, cos_le_one a, sin_le_one a, s0, c0]
        nlinarith only [this, norm_nonneg p.1]
      have := pow_le_pow_left₀ (abs_nonneg _) this 2
      --> this : |(U a p - U 0 p) / sin a| ^ 2 ≤ (↑L * (‖p.1‖ + ‖p.2‖)) ^ 2
      rw [sq_abs] at this; rw [norm_of_nonneg (by positivity)]
      --> this : ((U a p - U 0 p) / sin a) ^ 2 ≤ (↑L * (‖p.1‖ + ‖p.2‖)) ^ 2
      --> ⊢ ((U a p - U 0 p) / sin a) ^ 2 * W p ≤ …
      have k := mul_le_mul_of_nonneg_right (this.trans (le_add_of_nonneg_right (sq_nonneg (L*(‖p.1‖-‖p.2‖))))) (W0 p)
      --> k : ((U a p - U 0 p) / sin a) ^ 2 * W p ≤ ((↑L * (‖p.1‖ + ‖p.2‖)) ^ 2 + (↑L * (‖p.1‖ - ‖p.2‖)) ^ 2) * W p
      refine k.trans_eq ?_; simp only [W]; /-> ⊢ ((↑L * (‖p.1‖ + ‖p.2‖)) ^ 2 + (↑L * (‖p.1‖ - ‖p.2‖)) ^ 2) * (rexp (-c * n2 p.1) * rexp (-c * n2 p.2)) = … -/ ring
    --> ⊢ ∀ᵐ (a : E × E), Tendsto (fun n => ((U (t n) a - U 0 a) / sin (t n)) ^ 2 * W a) atTop (𝓝 ((fderiv ℝ u a.1) a.2 ^ 2 * W a))
    · filter_upwards [Measure.quasiMeasurePreserving_fst.ae h.ae] with p d
      --> p : E × E;  d : DifferentiableAt ℝ u p.1
      --> ⊢ Tendsto (fun n => ((U (t n) p - U 0 p) / sin (t n)) ^ 2 * W p) atTop (𝓝 ((fderiv ℝ u p.1) p.2 ^ 2 * W p))
      refine (Tendsto.pow ?_ 2).mul_const _
      --> ⊢ Tendsto (fun n => (U (t n) p - U 0 p) / sin (t n)) atTop (𝓝 ((fderiv ℝ u p.1) p.2))
      have tt : Tendsto t atTop (𝓝[≠] 0) := tendsto_nhdsWithin_iff.2 ⟨by simpa [t] using (tendsto_pow_atTop_nhds_zero_of_lt_one (r := (1/2:ℝ)) (by norm_num) (by norm_num)).const_mul (π/2), .of_forall fun n => (t0 n).ne'⟩
      have d1 : HasDerivAt (fun a => U a p) (fderiv ℝ u p.1 p.2) 0 := (d.hasFDerivAt.comp_hasDerivAt_of_eq 0 (((hasDerivAt_cos 0).smul_const p.1).add ((hasDerivAt_sin 0).smul_const p.2)) (by simp)).congr_deriv (by simp)
      have := (d1.tendsto_slope_zero.div (hasDerivAt_sin 0).tendsto_slope_zero (by simp)).comp tt
      --> this : Tendsto (((fun t => t⁻¹ • (U (0 + t) p - U 0 p)) / fun t => t⁻¹ • (sin (0 + t) - sin 0)) ∘ t) atTop (𝓝 ((fderiv ℝ u p.1) p.2 / cos 0))
      rw [cos_zero, div_one] at this
      --> this : Tendsto … atTop (𝓝 ((fderiv ℝ u p.1) p.2))
      refine this.congr fun n => ?_
      --> n : ℕ
      --> ⊢ (((fun t => t⁻¹ • (U (0 + t) p - U 0 p)) / fun t => t⁻¹ • (sin (0 + t) - sin 0)) ∘ t) n = (U (t n) p - U 0 p) / sin (t n)
      have := t0 n; simp; /-> this : 0 < t n  ⊢ (t n)⁻¹ * (U (t n) p - U 0 p) / ((t n)⁻¹ * sin (t n)) = (U (t n) p - U 0 p) / sin (t n) -/ field_simp
  have := ge_of_tendsto' T B
  --> this : cc 0 ≤ ∫ (p : E × E), (fderiv ℝ u p.1) p.2 ^ 2 * W p
  rw [(HI.sum Finset.univ fun i _ => HI.sum Finset.univ fun j _ => (I i j).pr (gm i j)).eq fun p => ?_] at this
  --> this : cc 0 ≤ ∑ i, ∑ i_1, (∫ (x : E), pd u i x * (pd u i_1 x * rexp (-c * n2 x))) * if i_1 = i then Z / (2 * c) else 0
  · simp only [mul_ite, mul_zero, Finset.sum_ite_eq', Finset.mem_univ, if_true, ← Finset.sum_mul] at this
    --> this : cc 0 ≤ (∑ i, ∫ (x : E), pd u i x * (pd u i x * rexp (-c * n2 x))) * (Z / (2 * c))
    rw [← div_le_iff₀ (by positivity), N] at this
    --> this : (m2 * Z + Z * m2 - 2 * (m * m)) / (Z / (2 * c)) ≤ ∑ i, ∫ (x : E), pd u i x * (pd u i x * rexp (-c * n2 x))
    refine le_trans (le_of_eq ?_) this; field_simp; /-> ⊢ 4 * (m2 * Z - m ^ 2) = 2 * (m2 * Z * (1 + 1) - m ^ 2 * 2) -/ ring
  --> p : E × E
  --> ⊢ ∑ i, ∑ i_1, pd u i p.1 * (pd u i_1 p.1 * rexp (-c * n2 p.1)) * (p.2.ofLp i * p.2.ofLp i_1 * rexp (-c * n2 p.2)) = (fderiv ℝ u p.1) p.2 ^ 2 * W p
  · have : fderiv ℝ u p.1 p.2 = ∑ i, p.2 i * pd u i p.1 := by
      conv_lhs => rw [← (EuclideanSpace.basisFun I9 ℝ).sum_repr p.2]
      --> ⊢ (fderiv ℝ u p.1) (∑ i, ((EuclideanSpace.basisFun I9 ℝ).repr p.2).ofLp i • (EuclideanSpace.basisFun I9 ℝ) i) = ∑ i, p.2.ofLp i * pd u i p.1
      simp [pd, ee]
    rw [this, sq, Finset.sum_mul_sum]; simp only [Finset.sum_mul, W]
    --> ⊢ ∑ x, ∑ x_1, pd u x p.1 * (pd u x_1 p.1 * rexp (-c * n2 p.1)) * (p.2.ofLp x * p.2.ofLp x_1 * rexp (-c * n2 p.2)) = ∑ x, ∑ i, p.2.ofLp x * pd u x p.1 * (p.2.ofLp i * pd u i p.1) * (rexp (-c * n2 p.1) * rexp (-c * n2 p.2))
    exact Finset.sum_congr rfl fun i _ => Finset.sum_congr rfl fun j _ => by ring
end S
end

open MeasureTheory Real Filter Topology Matrix
noncomputable section
namespace S
def UU : ℝ := 821.686
def kq : V3 := ![UU/1932.2, UU/1932.2+UU/5496.92154, UU/273.132+UU/7429.12154]
def kk (a) := √(kq a)
lemma kq0 (a) : 0 < kq a := by fin_cases a <;> norm_num [kq, UU]
lemma kk0 (a) : 0 < kk a := sqrt_pos.2 (kq0 a)
lemma kk2 (a) : kk a^2 = kq a := sq_sqrt (kq0 a).le
def mu : ℝ := 5496.92154/7429.12154
def wr : Fin 6 → V3 := ![![-1,mu,1],![1,mu,1],![0,mu-1,1],![2,0,0],![1,-1,0],![-1,-1,0]]
def ww (p : Fin 6) : V3 := fun a => wr p a * kk a
def qq : Fin 6 → ℝ := ![-1,-1,1,1,-1,-1]
lemma ww0 (p) : ww p ≠ 0 := fun h => by
  --> ⊢ False
  have a := congrFun h 0; have b := congrFun h 2
  --> a : ww p 0 = 0 0;  b : ww p 2 = 0 2
  fin_cases p <;> simp [ww, wr, (kk0 _).ne'] at a b
def Vp (y : E) := ∑ p, qq p * (rr (ww p) y)⁻¹
lemma rr_neg (u y) : rr u (-y) = rr u y := by simp [rr, sn]
lemma Dec.iv {f} (h : Dec f) : Integrable fun y => Vp y * f y := by
  simp only [Vp, Finset.sum_mul, mul_assoc]
  --> ⊢ Integrable (fun y => ∑ x, qq x * ((rr (ww x) y)⁻¹ * f y)) volume
  exact integrable_finset_sum _ fun p _ => (h.ir (ww0 p)).const_mul _
def Tb (f g : E → ℝ) := ∑ i, ∫ y, pd f i y * pd g i y
def Vb (f g : E → ℝ) := ∫ y, Vp y * (f y * g y)
def Nb (f g : E → ℝ) := ∫ y, f y * g y
def Qs (s e : ℝ) (f g : E → ℝ) := 1/2 * Tb f g + s * Vb f g - e * Nb f g
def qd (s e : ℝ) (f g : E → ℝ) (y) := 1/2 * ∑ i, pd f i y * pd g i y + s * (Vp y * (f y * g y)) - e * (f y * g y)
section
variable {f g : E → ℝ}
lemma hT (h : Gd f) (k : Gd g) : HI (fun y => ∑ i, pd f i y * pd g i y) (Tb f g) := HI.sum _ fun i _ => hi ((h.p i).mul (k.p i)).int
lemma hN (h : Gd f) (k : Gd g) : HI (fun y => f y * g y) (Nb f g) := hi (h.d.mul k.d).int
lemma hQ (s e) (h : Gd f) (k : Gd g) : HI (qd s e f g) (Qs s e f g) :=
  (((hT h k).mul _).add ((hi (h.d.mul k.d).iv).mul _)).sub ((hN h k).mul _)
def Ev (f : E → ℝ) := ∀ y, f (-y) = f y
def Cert (s ρ ω : ℝ) : Prop := ∃ (f : Fin 6 → E → ℝ) (τ : E → ℝ), (∀ p, LL (f p)) ∧ LL τ ∧ Ev τ ∧ ∀ᵐ y, τ y^2 < 1 ∧
  ∑ i, (τ y * (∑ p, f p y * nr (ww p) i y) - τ y * ω * y i - pd τ i y)^2 ≤
  (1-τ y^2) * (2*s*Vp y + ∑ p, (∑ i, pd (f p) i y * nr (ww p) i y + 2*(ww p ⬝ᵥ ww p)*((rr (ww p) y)⁻¹ * f p y)) - ∑ i, (∑ p, f p y * nr (ww p) i y)^2 - 2*ρ + 4*ω*τ y^2)
lemma gap0 {s ρ ω} (hω : 0 < ω) (H : Cert s ρ ω) : ∃ (l : E → ℝ) (C : ℝ), Integrable l ∧ ∀ f, Gd f → HasCompactSupport f → Ev f → 0 ≤ Qs s ρ f f + C * Nb l f^2 := by
  obtain ⟨F, τ, hF, hτ, te, H⟩ := H
  --> F : Fin 6 → E → ℝ;  τ : E → ℝ;  hF : ∀ (p : Fin 6), LL (F p);  hτ : LL τ;  te : Ev τ
  --> H : ∀ᵐ (y : E), τ y ^ 2 < 1 ∧ ∑ i, (τ y * ∑ p, F p y * nr (ww p) i y - τ y * ω * y.ofLp i - pd τ i y) ^ 2 ≤ (1 - τ y ^ 2) * (2 * s * Vp y + ∑ p, (∑ i, pd (F p) i y * nr (ww p) i y + 2 * ww p ⬝ᵥ ww p * ((rr (ww p) y)⁻¹ * F p y)) - ∑ i, (∑ p, F p y * nr (ww p) i y) ^ 2 - 2 * ρ + 4 * ω * τ y ^ 2)
  refine ⟨fun y => τ y * exp (-(ω/2)*n2 y), 2*ω/(π/ω)^(9/2:ℝ), (gi (half_pos hω)).1.bdd_mul (c := 1) hτ.c.aestronglyMeasurable (H.mono fun y h => by simpa using h.1.le), fun f h cs ev => ?_⟩
  --> f : E → ℝ;  h : Gd f;  cs : HasCompactSupport f;  ev : Ev f
  --> ⊢ 0 ≤ Qs s ρ f f + 2 * ω / (π / ω) ^ (9 / 2) * Nb (fun y => τ y * rexp (-(ω / 2) * n2 y)) f ^ 2
  have l := ll_cd h.c
  --> l : LL f
  obtain ⟨a, A, P⟩ := poin hω ((hτ.mul l).mul (ll_cd (f := fun y => exp (ω/2*n2 y)) (by fun_prop))) cs.mul_left.mul_right (fun y => by simp [te y, ev y, n2])
  --> a : ℝ
  --> A : HI (fun y => ∑ i, pd (fun y => τ y * f y * rexp (ω / 2 * n2 y)) i y * (pd (fun y => τ y * f y * rexp (ω / 2 * n2 y)) i y * rexp (-ω * n2 y))) a
  --> P : 4 * ω * ((∫ (y : E), τ y * f y * rexp (ω / 2 * n2 y) * (τ y * f y * rexp (ω / 2 * n2 y) * rexp (-ω * n2 y))) - (∫ (y : E), τ y * f y * rexp (ω / 2 * n2 y) * rexp (-ω * n2 y)) ^ 2 / (π / ω) ^ (9 / 2)) ≤ a
  have e1 (y) : exp (-ω*n2 y) = (exp (ω/2*n2 y))⁻¹^2 := by rw [← exp_neg, sq, ← exp_add]; congr 1; /-> ⊢ -ω * n2 y = -(ω / 2 * n2 y) + -(ω / 2 * n2 y) -/ ring
  rw [show ∫ y, τ y * f y * exp (ω/2*n2 y) * exp (-ω*n2 y) = Nb (fun y => τ y * exp (-(ω/2)*n2 y)) f from integral_congr_ae (ae_of_all _ fun y => by dsimp only; rw [e1, neg_mul, exp_neg]; field_simp)] at P
  --> P : 4 * ω * (… - Nb (fun y => τ y * rexp (-(ω / 2) * n2 y)) f ^ 2 / (π / ω) ^ (9 / 2)) ≤ a
  have B := hi (dec_cs (hτ.mul l).c cs.mul_left).sq.int
  --> B : HI (fun y => (τ y * f y) ^ 2) (∫ (x : E), (τ x * f x) ^ 2)
  rw [B.eq fun y => by rw [e1]; field_simp] at P
  --> P : 4 * ω * ((∫ (x : E), (τ x * f x) ^ 2) - …) ≤ a
  have D := HI.sum Finset.univ fun p _ => barta ((hF p).mul (l.mul l)) (HasCompactSupport.mul_left cs.mul_left) (ww0 p)
  --> D : HI (fun x => ∑ i, (∑ i_1, pd (fun y => F i y * (f y * f y)) i_1 x * nr (ww i) i_1 x + 2 * ww i ⬝ᵥ ww i * ((rr (ww i) x)⁻¹ * (F i x * (f x * f x))))) (∑ i, 0)
  have T := ((((hQ s ρ h h).mul 2).add D).sub A).add (B.mul (4*ω))
  --> T : HI (fun x => 2 * qd s ρ f f x + ∑ i, (∑ i_1, pd (fun y => F i y * (f y * f y)) i_1 x * nr (ww i) i_1 x + 2 * ww i ⬝ᵥ ww i * ((rr (ww i) x)⁻¹ * (F i x * (f x * f x)))) - ∑ i, pd (fun y => τ y * f y * rexp (ω / 2 * n2 y)) i x * (pd (fun y => τ y * f y * rexp (ω / 2 * n2 y)) i x * rexp (-ω * n2 x)) + 4 * ω * (τ x * f x) ^ 2) (2 * Qs s ρ f f + ∑ i, 0 - a + 4 * ω * ∫ (x : E), (τ x * f x) ^ 2)
  have := le_of_le_of_eq (a := 0) (integral_nonneg_of_ae (by
    --> ⊢ 0 ≤ᵐ[volume] fun x => 2 * qd s ρ f f x + ∑ i, (∑ i_1, pd (fun y => F i y * (f y * f y)) i_1 x * nr (ww i) i_1 x + 2 * ww i ⬝ᵥ ww i * ((rr (ww i) x)⁻¹ * (F i x * (f x * f x)))) - ∑ i, pd (fun y => τ y * f y * rexp (ω / 2 * n2 y)) i x * (pd (fun y => τ y * f y * rexp (ω / 2 * n2 y)) i x * rexp (-ω * n2 x)) + 4 * ω * (τ x * f x) ^ 2
    filter_upwards [H, hτ.ae, ae_all_iff.2 fun p => (hF p).ae] with y ⟨t1, H⟩ dτ dF
    --> y : E;  t1 : τ y ^ 2 < 1
    --> H : ∑ i, (τ y * ∑ p, F p y * nr (ww p) i y - τ y * ω * y.ofLp i - pd τ i y) ^ 2 ≤ (1 - τ y ^ 2) * (2 * s * Vp y + ∑ p, (∑ i, pd (F p) i y * nr (ww p) i y + 2 * ww p ⬝ᵥ ww p * ((rr (ww p) y)⁻¹ * F p y)) - ∑ i, (∑ p, F p y * nr (ww p) i y) ^ 2 - 2 * ρ + 4 * ω * τ y ^ 2)
    --> dτ : DifferentiableAt ℝ τ y;  dF : ∀ (i : Fin 6), DifferentiableAt ℝ (F i) y
    --> ⊢ 0 y ≤ 2 * qd s ρ f f y + ∑ i, (∑ i_1, pd (fun y => F i y * (f y * f y)) i_1 y * nr (ww i) i_1 y + 2 * ww i ⬝ᵥ ww i * ((rr (ww i) y)⁻¹ * (F i y * (f y * f y)))) - ∑ i, pd … i y * (pd … i y * rexp (-ω * n2 y)) + 4 * ω * (τ y * f y) ^ 2
    have df := hg1 h.c y
    --> df : HG f (fun i => pd f i y) y
    have a1 (p) : ∑ i, pd (fun y => F p y * (f y * f y)) i y * nr (ww p) i y + 2*(ww p ⬝ᵥ ww p)*((rr (ww p) y)⁻¹ * (F p y * (f y * f y))) =
        f y^2 * (∑ i, pd (F p) i y * nr (ww p) i y + 2*(ww p ⬝ᵥ ww p)*((rr (ww p) y)⁻¹ * F p y)) + ∑ i, 2*f y*pd f i y * (F p y * nr (ww p) i y) := by
      simp only [((hg (dF p)).mul (df.mul df)).pd, Fintype.sum_prod_type, Fin.sum_univ_three]; ring
    have a2 (i) : pd (fun y => τ y * f y * exp (ω/2*n2 y)) i y * (pd (fun y => τ y * f y * exp (ω/2*n2 y)) i y * exp (-ω*n2 y)) = (τ y * pd f i y + f y * (pd τ i y + τ y*ω*y i))^2 := by
      rw [(((hg dτ).mul df).mul (hg_g _ y)).pd, e1]; field_simp; /-> ⊢ (τ y * f y * ω * y.ofLp i + (τ y * pd f i y + f y * pd τ i y)) ^ 2 = … -/ ring
    simp only [a1, a2, Pi.zero_apply, qd]
    --> ⊢ 0 ≤ 2 * (1 / 2 * ∑ i, pd f i y * pd f i y + s * (Vp y * (f y * f y)) - ρ * (f y * f y)) + ∑ x, (f y ^ 2 * (∑ i, pd (F x) i y * nr (ww x) i y + 2 * ww x ⬝ᵥ ww x * ((rr (ww x) y)⁻¹ * F x y)) + ∑ i, 2 * f y * pd f i y * (F x y * nr (ww x) i y)) - ∑ x, (τ y * pd f x y + f y * (pd τ x y + τ y * ω * y.ofLp x)) ^ 2 + 4 * ω * (τ y * f y) ^ 2
    rw [Finset.sum_add_distrib, Finset.sum_comm]; simp only [← Finset.mul_sum]
    --> ⊢ 0 ≤ … + (f y ^ 2 * ∑ i, (∑ i_1, pd (F i) i_1 y * nr (ww i) i_1 y + 2 * ww i ⬝ᵥ ww i * ((rr (ww i) y)⁻¹ * F i y)) + ∑ x, 2 * f y * pd f x y * ∑ i, F i y * nr (ww i) x y) - … + 4 * ω * (τ y * f y) ^ 2
    obtain ⟨G, hG⟩ : ∃ G : I9 → ℝ, ∀ i, ∑ p, F p y * nr (ww p) i y = G i := ⟨_, fun _ => rfl⟩
    simp only [hG] at H ⊢
    --> H : ∑ x, (τ y * G x - τ y * ω * y.ofLp x - pd τ x y) ^ 2 ≤ (1 - τ y ^ 2) * (… - ∑ x, G x ^ 2 - 2 * ρ + 4 * ω * τ y ^ 2)
    --> ⊢ 0 ≤ … + (… + ∑ x, 2 * f y * pd f x y * G x) - … + 4 * ω * (τ y * f y) ^ 2
    have k : 0 ≤ (1-τ y^2) * (∑ i, pd f i y * pd f i y + ∑ i, 2*f y*pd f i y * G i - ∑ i, (τ y * pd f i y + f y * (pd τ i y + τ y*ω*y i))^2 + f y^2 * ∑ i, G i^2) + f y^2 * ∑ i, (τ y * G i - τ y * ω * y i - pd τ i y)^2 := by
      simp only [Finset.mul_sum, ← Finset.sum_add_distrib, ← Finset.sum_sub_distrib]
      --> ⊢ 0 ≤ ∑ x, ((1 - τ y ^ 2) * (pd f x y * pd f x y + 2 * f y * pd f x y * G x - (τ y * pd f x y + f y * (pd τ x y + τ y * ω * y.ofLp x)) ^ 2 + f y ^ 2 * G x ^ 2) + f y ^ 2 * (τ y * G x - τ y * ω * y.ofLp x - pd τ x y) ^ 2)
      exact Finset.sum_nonneg fun i _ => (sq_nonneg ((1-τ y^2)*pd f i y + f y*(G i - τ y*(pd τ i y + τ y*ω*y i)))).trans_eq (by ring)
    refine nonneg_of_mul_nonneg_right ?_ (sub_pos.2 t1)
    --> ⊢ 0 ≤ (1 - τ y ^ 2) * (… + 4 * ω * (τ y * f y) ^ 2)
    linarith [mul_le_mul_of_nonneg_left H (sq_nonneg (f y))])) T.2
  --> this : 0 ≤ 2 * Qs s ρ f f + ∑ i, 0 - a + 4 * ω * ∫ (x : E), (τ x * f x) ^ 2
  simp only [Finset.sum_const_zero, div_eq_mul_inv] at this P ⊢; /-> this : 0 ≤ 2 * Qs s ρ f f + 0 - a + 4 * ω * ∫ (x : E), (τ x * f x) ^ 2;  P : 4 * ω * ((∫ (x : E), (τ x * f x) ^ 2) - Nb (fun y => τ y * rexp (-(ω * 2⁻¹) * n2 y)) f ^ 2 * ((π * ω⁻¹) ^ (9 * 2⁻¹))⁻¹) ≤ a  ⊢ 0 ≤ Qs s ρ f f + 2 * ω * ((π * ω⁻¹) ^ (9 * 2⁻¹))⁻¹ * Nb (fun y => τ y * rexp (-(ω * 2⁻¹) * n2 y)) f ^ 2 -/ linarith
def ch (y : E) := smoothTransition (2 - n2 y)
lemma ch_c {n : ℕ∞} : ContDiff ℝ n ch := smoothTransition.contDiff.comp (by fun_prop)
lemma ch_s : HasCompactSupport ch := .intro (isCompact_closedBall 0 2) fun y h => smoothTransition.zero_of_nonpos (by simp at h; rw [n2_eq]; /-> h : 2 < ‖y‖  ⊢ 2 - ‖y‖ ^ 2 ≤ 0 -/ nlinarith)
def ct (f : E → ℝ) (t : ℝ) (y : E) := ch (t • y) * f y
lemma ct0 : ct f 0 = f := by ext y; /-> y : E  ⊢ ct f 0 y = f y -/ simp [ct, ch, n2, smoothTransition.one_of_one_le]
lemma ct_s {t} (h : t ≠ 0) : HasCompactSupport (ct f t) := (ch_s.comp_smul h).mul_right
lemma ct_c {n : ℕ∞} (h : ContDiff ℝ n f) (t) : ContDiff ℝ n (ct f t) := (ch_c.comp (contDiff_const_smul t)).mul h
lemma cti {a : E → ℝ} (d : Dec a) (h : Integrable f) : ∃ F : ℝ → ℝ, Continuous F ∧ ∀ t, HI (fun y => a (t • y) * f y) (F t) := by
  obtain ⟨C, b⟩ := d.bd
  --> C : ℝ;  b : ∀ (y : E), |a y| ≤ C
  have c := d.1
  --> c : Continuous a
  have I (t : ℝ) : Integrable fun y => a (t • y) * f y := h.bdd_mul (Continuous.aestronglyMeasurable (by fun_prop)) (ae_of_all _ fun y => b _)
  exact ⟨_, continuous_of_dominated (fun t => (I t).1) (fun t => ae_of_all _ fun y => norm_mul_le_of_le (b _) le_rfl) (h.norm.const_mul C) (ae_of_all _ fun y => by fun_prop), fun t => hi (I t)⟩
lemma ch_g : Gd ch := gd_cs (ch_c (n := 1)) ch_s
lemma ctQ (h : Gd f) (s e) : Continuous fun t => Qs s e (ct f t) (ct f t) := by
  have d := ch_g.d
  --> d : Dec ch
  refine ((continuous_const.mul (continuous_finset_sum _ fun i _ => ?_)).add (continuous_const.mul ?_)).sub (continuous_const.mul ?_)
  --> i : I9;  x✝ : i ∈ Finset.univ  ⊢ Continuous fun t => ∫ (y : E), pd (ct f t) i y * pd (ct f t) i y
  · obtain ⟨A, _, a⟩ := cti d.sq (h.p i).sq.int
    --> A : ℝ → ℝ;  left✝ : Continuous A;  a : ∀ (t : ℝ), HI (fun y => ch (t • y) ^ 2 * pd f i y ^ 2) (A t)
    obtain ⟨B, _, b⟩ := cti (d.mul (ch_g.p i)) (h.d.mul (h.p i)).int
    --> B : ℝ → ℝ;  left✝ : Continuous B
    --> b : ∀ (t : ℝ), HI (fun y => ch (t • y) * pd ch i (t • y) * (f y * pd f i y)) (B t)
    obtain ⟨C, _, c⟩ := cti (ch_g.p i).sq h.d.sq.int
    --> C : ℝ → ℝ;  left✝ : Continuous C;  c : ∀ (t : ℝ), HI (fun y => pd ch i (t • y) ^ 2 * f y ^ 2) (C t)
    refine Continuous.congr (f := fun t => A t + 2*t*B t + t^2*C t) (by fun_prop) fun t => ((((a t).add ((b t).mul _)).add ((c t).mul _)).eq fun y => ?_).symm
    --> t : ℝ;  y : E
    --> ⊢ ch (t • y) ^ 2 * pd f i y ^ 2 + 2 * t * (ch (t • y) * pd ch i (t • y) * (f y * pd f i y)) + t ^ 2 * (pd ch i (t • y) ^ 2 * f y ^ 2) = pd (ct f t) i y * pd (ct f t) i y
    unfold ct; rw [((hg1 ch_g.c (t • y)).sc.mul (hg1 h.c y)).pd]; /-> ⊢ … = (ch (t • y) * pd f i y + f y * (t * pd ch i (t • y))) * (ch (t • y) * pd f i y + f y * (t * pd ch i (t • y))) -/ ring
  --> ⊢ Continuous fun t => Vb (ct f t) (ct f t)
  · obtain ⟨A, c, a⟩ := cti d.sq h.d.sq.iv
    --> A : ℝ → ℝ;  c : Continuous A;  a : ∀ (t : ℝ), HI (fun y => ch (t • y) ^ 2 * (Vp y * f y ^ 2)) (A t)
    exact c.congr fun t => ((a t).eq fun y => by unfold ct; ring).symm
  --> ⊢ Continuous fun t => Nb (ct f t) (ct f t)
  · obtain ⟨A, c, a⟩ := cti d.sq h.d.sq.int
    --> A : ℝ → ℝ;  c : Continuous A;  a : ∀ (t : ℝ), HI (fun y => ch (t • y) ^ 2 * f y ^ 2) (A t)
    exact c.congr fun t => ((a t).eq fun y => by unfold ct; ring).symm
lemma hL (l : Integrable g) (h : Dec f) : HI (fun y => g y * f y) (Nb g f) := hi (l.mul_bdd h.1.aestronglyMeasurable (ae_of_all _ h.bd.choose_spec))
lemma gap {s ρ ω} (hω : 0 < ω) (H : Cert s ρ ω) : ∃ l : E → ℝ, Integrable l ∧ ∀ f, Gd f → Ev f → Nb l f = 0 → 0 ≤ Qs s ρ f f := by
  obtain ⟨l, C, i, H⟩ := gap0 hω H
  --> l : E → ℝ;  C : ℝ;  i : Integrable l volume
  --> H : ∀ (f : E → ℝ), Gd f → HasCompactSupport f → Ev f → 0 ≤ Qs s ρ f f + C * Nb l f ^ 2
  refine ⟨l, i, fun f h ev z => ?_⟩
  --> f : E → ℝ;  h : Gd f;  ev : Ev f;  z : Nb l f = 0
  obtain ⟨A, c, a⟩ := cti ch_g.d (hL i h.d).1
  --> A : ℝ → ℝ;  c : Continuous A;  a : ∀ (t : ℝ), HI (fun y => ch (t • y) * (l y * f y)) (A t)
  have c : Continuous fun t => Nb l (ct f t) := c.congr fun t => ((a t).eq fun y => by unfold ct; ring).symm
  have c2 : Continuous fun t => Qs s ρ (ct f t) (ct f t) + C * Nb l (ct f t)^2 := (ctQ h s ρ).add (continuous_const.mul (c.pow 2))
  have := ge_of_tendsto ((c2.tendsto 0).mono_left (nhdsWithin_le_nhds (s := {0}ᶜ))) (eventually_nhdsWithin_of_forall fun t ht => H _ (gd_cs (ct_c (n := 1) h.c t) (ct_s ht)) (ct_s ht) fun y => by simp [ct, ch, ev y, n2])
  --> this : 0 ≤ Qs s ρ (ct f 0) (ct f 0) + C * Nb l (ct f 0) ^ 2
  simpa [ct0, z] using this
lemma Nb0 (f) : 0 ≤ Nb f f := integral_nonneg fun _ => mul_self_nonneg _
lemma Tb0 (f) : 0 ≤ Tb f f := Finset.sum_nonneg fun _ _ => Nb0 _
lemma temple {s ρ ω e u c R} (hω : 0 < ω) (H : Cert s ρ ω) (hs : 1 < s) (hg : Gd g) (eg : Ev g) (hu : Qs 1 u g g < 0) (ur : s*u ≤ ρ) (hc : (s-1)*c ≤ ρ-s*e)
    (hR : ∀ f, Gd f → ∀ t, 0 ≤ t^2*R + 2*t*Qs 1 e g f + (Tb f f/2 + c*Nb f f)) (fin : s*R ≤ (s-1)*Qs 1 e g g) (h : Gd f) (ev : Ev f) : 0 ≤ Qs 1 e f f := by
  obtain ⟨l, i, H⟩ := gap hω H
  --> l : E → ℝ;  i : Integrable l volume;  H : ∀ (f : E → ℝ), Gd f → Ev f → Nb l f = 0 → 0 ≤ Qs s ρ f f
  have s1 := sub_pos.2 hs
  --> s1 : 0 < s - 1
  have s0 : 0 < s := by linarith
  have n : Nb l g ≠ 0 := fun z => by
    --> z : Nb l g = 0  ⊢ False
    have := H g hg eg z
    --> this : 0 ≤ Qs s ρ g g
    unfold Qs at *
    --> hu : 1 / 2 * Tb g g + 1 * Vb g g - u * Nb g g < 0
    --> hR : ∀ (f : E → ℝ), Gd f → ∀ (t : ℝ), 0 ≤ t ^ 2 * R + 2 * t * (1 / 2 * Tb g f + 1 * Vb g f - e * Nb g f) + (Tb f f / 2 + c * Nb f f)
    --> fin : s * R ≤ (s - 1) * (1 / 2 * Tb g g + 1 * Vb g g - e * Nb g g)
    --> H : ∀ (f : E → ℝ), Gd f → Ev f → Nb l f = 0 → 0 ≤ 1 / 2 * Tb f f + s * Vb f f - ρ * Nb f f
    --> this : 0 ≤ 1 / 2 * Tb g g + s * Vb g g - ρ * Nb g g
    linarith [mul_neg_of_pos_of_neg s0 hu, mul_nonneg s1.le (Tb0 g), mul_le_mul_of_nonneg_right ur (Nb0 g)]
  obtain ⟨t, ht⟩ : ∃ t, Nb l f + -t * Nb l g = 0 := ⟨Nb l f/Nb l g, by field_simp; /-> ⊢ Nb l f * (1 + -1) = 0 -/ ring⟩
  have k := h.add (hg.cm (-t))
  --> k : Gd fun y => f y + -t * g y
  set x := fun y => f y + -t * g y with hx
  have a := H x k (fun y => by simp [x, ev y, eg y]) ((((hL i h.d).add ((hL i hg.d).mul (-t))).eq fun y => by simp only [x]; ring).trans ht)
  --> a : 0 ≤ Qs s ρ x x
  have b : Qs 1 e f f = _ := (((hQ 1 e k k).add ((hQ 1 e hg k).mul (2*t))).add ((hQ 1 e hg hg).mul (t^2))).eq (g := qd 1 e f f) (fun y => by
    --> y : E  ⊢ qd 1 e x x y + 2 * t * qd 1 e g x y + t ^ 2 * qd 1 e g g y = qd 1 e f f y
    simp only [qd, hx, ((hg1 h.c y).add ((hg1 hg.c y).cm (-t))).pd, Fintype.sum_prod_type, Fin.sum_univ_three]; ring) |> (hQ 1 e h h).2.symm.trans
  --> b : Qs 1 e f f = Qs 1 e x x + 2 * t * Qs 1 e g x + t ^ 2 * Qs 1 e g g
  obtain ⟨z, rfl⟩ : ∃ z, t = (s-1)*z := ⟨t/(s-1), by field_simp⟩
  have d := mul_nonneg s1.le (hR x k (s*z))
  --> d : 0 ≤ (s - 1) * ((s * z) ^ 2 * R + 2 * (s * z) * Qs 1 e g x + (Tb x x / 2 + c * Nb x x))
  refine nonneg_of_mul_nonneg_right ?_ s0
  --> ⊢ 0 ≤ s * Qs 1 e f f
  have := mul_le_mul_of_nonneg_left fin (show 0 ≤ s*(s-1)*z^2 by positivity)
  --> this : s * (s - 1) * z ^ 2 * (s * R) ≤ s * (s - 1) * z ^ 2 * ((s - 1) * Qs 1 e g g)
  have := mul_le_mul_of_nonneg_right hc (Nb0 x)
  --> this : (s - 1) * c * Nb x x ≤ (ρ - s * e) * Nb x x
  rw [b]; unfold Qs at *; linarith
lemma parity {e} (H : ∀ f, Gd f → Ev f → 0 ≤ Qs 1 e f f) (c : ContDiff ℝ 1 f) (s : HasCompactSupport f) : 0 ≤ Qs 1 e f f := by
  have h := gd_cs c s
  --> h : Gd f
  have ng {F : E → ℝ} {a} (k : HI F a) : HI (fun y => F y + F (-y)) (a+a) := k.add ⟨k.1.comp_neg, (integral_neg_eq_self _ _).trans k.2⟩
  let r (y) := f y^2 + f (-y)^2
  let g (t : ℝ) (y) := √(r y + t^2) - t
  have r0 (y) : 0 ≤ r y := by positivity
  have V : HI (fun y => (Vp y - e) * r y) (2*(Vb f f - e*Nb f f)) := (ng ((hi (h.d.mul h.d).iv).sub ((hN h h).mul e))).cg (fun y => by simp only [Vp, rr_neg, r]; ring) (by unfold Vb; /-> ⊢ (∫ (x : E), Vp x * (f x * f x)) - e * Nb f f + ((∫ (x : E), Vp x * (f x * f x)) - e * Nb f f) = 2 * ((∫ (y : E), Vp y * (f y * f y)) - e * Nb f f) -/ ring)
  have G (t) (ht : 0 < t) : Gd (g t) := by
    refine gd_cs ((ContDiff.sqrt (by fun_prop) fun y => by positivity).sub contDiff_const) ?_
    --> ⊢ HasCompactSupport (g t)
    exact HasCompactSupport.comp₂_left (m := fun a b : ℝ => √(a^2+b^2+t^2)-t) s (s.comp_homeomorph (Homeomorph.neg E)) (by simp [ht.le])
  have I (t) (ht : 0 < t) : HI (fun y => (Vp y - e) * g t y^2) (Vb (g t) (g t) - e*Nb (g t) (g t)) :=
    ((hi ((G t ht).d.mul (G t ht).d).iv).sub ((hN (G t ht) (G t ht)).mul e)).cg (fun y => by ring) rfl
  have T : Tendsto (fun t => ∫ y, (Vp y - e) * g t y^2) (𝓝[>] 0) (𝓝 (∫ y, (Vp y - e) * r y)) := by
    refine tendsto_integral_filter_of_dominated_convergence _ (eventually_nhdsWithin_of_forall fun t ht => (I t ht).1.1) (eventually_nhdsWithin_of_forall fun t (ht : 0 < t) => ae_of_all _ fun y => ?_) V.1.norm (ae_of_all _ fun y => ?_)
    --> t : ℝ;  ht : 0 < t;  y : E  ⊢ ‖(Vp y - e) * g t y ^ 2‖ ≤ ‖(Vp y - e) * r y‖
    · simp only [norm_mul]; gcongr; rw [norm_of_nonneg (sq_nonneg _), norm_of_nonneg (r0 y)]
      --> ⊢ g t y ^ 2 ≤ r y
      have a : t ≤ √(r y+t^2) := le_sqrt_of_sq_le (by linarith [r0 y])
      have b := sq_sqrt (show 0 ≤ r y+t^2 by positivity)
      --> b : √(r y + t ^ 2) ^ 2 = r y + t ^ 2
      simp only [g]; /-> ⊢ (√(r y + t ^ 2) - t) ^ 2 ≤ r y -/ nlinarith
    --> y : E  ⊢ Tendsto (fun n => (Vp y - e) * g n y ^ 2) (𝓝[>] 0) (𝓝 ((Vp y - e) * r y))
    · exact (Continuous.tendsto' (by fun_prop) _ _ (by simp [g, sq_sqrt (r0 y)])).mono_left nhdsWithin_le_nhds
  have := ge_of_tendsto (b := -Tb f f) T (eventually_nhdsWithin_of_forall fun t (ht : 0 < t) => by
    --> t : ℝ;  ht : 0 < t  ⊢ -Tb f f ≤ ∫ (y : E), (Vp y - e) * g t y ^ 2
    have a := H _ (G t ht) fun y => by simp [g, r, add_comm]
    --> a : 0 ≤ Qs 1 e (g t) (g t)
    have b := (hT (G t ht) (G t ht)).le (ng (hT h h)) fun y => by
      --> y : E  ⊢ ∑ i, pd (g t) i y * pd (g t) i y ≤ ∑ i, pd f i y * pd f i y + ∑ i, pd f i (-y) * pd f i (-y)
      rw [← Finset.sum_add_distrib]; refine Finset.sum_le_sum fun i _ => ?_
      --> i : I9;  x✝ : i ∈ Finset.univ
      --> ⊢ pd (g t) i y * pd (g t) i y ≤ pd f i y * pd f i y + pd f i (-y) * pd f i (-y)
      have p : 0 < r y + t^2 := by positivity
      have d1 := (hg1 c ((-1:ℝ) • y)).sc
      --> d1 : HG (fun x => f (-1 • x)) (fun i => -1 * pd f i (-1 • y)) y
      simp only [neg_smul, one_smul] at d1
      --> d1 : HG (fun x => f (-x)) (fun i => -1 * pd f i (-y)) y
      have d : HG r _ y := ((hg1 c y).comp (hasDerivAt_pow 2 _)).add (d1.comp (hasDerivAt_pow 2 _))
      --> d : HG r (fun i => ↑2 * f y ^ (2 - 1) * pd f i y + ↑2 * f (-y) ^ (2 - 1) * (-1 * pd f i (-y))) y
      have : pd (g t) i y = (f y*pd f i y - f (-y)*pd f i (-y))/√(r y+t^2) := ((d.comp ((((hasDerivAt_id' _).add_const (t^2)).sqrt p.ne').sub_const t)).pd i).trans (by norm_num; /-> ⊢ (√(r y + t ^ 2))⁻¹ * (1 / 2) * (2 * f y * pd f i y + -(2 * f (-y) * pd f i (-y))) = (f y * pd f i y - f (-y) * pd f i (-y)) / √(r y + t ^ 2) -/ ring)
      rw [this, div_mul_div_comm, mul_self_sqrt p.le, div_le_iff₀ p]; simp only [r]
      --> ⊢ (f y * pd f i y - f (-y) * pd f i (-y)) * (f y * pd f i y - f (-y) * pd f i (-y)) ≤ (pd f i y * pd f i y + pd f i (-y) * pd f i (-y)) * (f y ^ 2 + f (-y) ^ 2 + t ^ 2)
      linarith [sq_nonneg (f y*pd f i (-y) + f (-y)*pd f i y), sq_nonneg (t*pd f i y), sq_nonneg (t*pd f i (-y))]
    --> b : Tb (g t) (g t) ≤ Tb f f + Tb f f
    rw [(I t ht).2]; unfold Qs at a; /-> a : 0 ≤ 1 / 2 * Tb (g t) (g t) + 1 * Vb (g t) (g t) - e * Nb (g t) (g t)  ⊢ -Tb f f ≤ Vb (g t) (g t) - e * Nb (g t) (g t) -/ linarith)
  --> this : -Tb f f ≤ ∫ (y : E), (Vp y - e) * r y
  rw [V.2] at this; unfold Qs; /-> this : -Tb f f ≤ 2 * (Vb f f - e * Nb f f)  ⊢ 0 ≤ 1 / 2 * Tb f f + 1 * Vb f f - e * Nb f f -/ linarith
end
end S
end

open MeasureTheory Real Filter Topology Matrix
noncomputable section
namespace S
def JJ (s : ℝ) (f g : E → ℝ) := ∫ p : E × E, f p.1 * g (p.1 + s • p.2) * exp (-1*n2 p.2)
def Fc (f : E → ℝ) (k : E) := ∫ x, f x * cos (inner ℝ k x)
def Fs (f : E → ℝ) (k : E) := ∫ x, f x * sin (inner ℝ k x)
section
variable {f g : E → ℝ}
lemma hFc (h : Integrable f) (k) : HI (fun x => f x * cos (inner ℝ k x)) (Fc f k) := hi (h.mul_bdd (Continuous.aestronglyMeasurable (by fun_prop)) (ae_of_all _ fun _ => abs_cos_le_one _))
lemma hFs (h : Integrable f) (k) : HI (fun x => f x * sin (inner ℝ k x)) (Fs f k) := hi (h.mul_bdd (Continuous.aestronglyMeasurable (by fun_prop)) (ae_of_all _ fun _ => abs_sin_le_one _))
lemma gcos {b : ℝ} (h : 0 < b) (v : E) : ∫ k : E, exp (-b*n2 k) * cos (inner ℝ k v) = (π/b)^(9/2:ℝ) * exp (-n2 v/(4*b)) := by
  have a := GaussianFourier.integral_cexp_neg_mul_sq_norm_add (b := b) h Complex.I v
  --> a : ∫ (v_1 : E), Complex.exp (-↑b * ↑‖v_1‖ ^ 2 + Complex.I * ↑(inner ℝ v v_1)) = (↑π / ↑b) ^ (↑(Module.finrank ℝ E) / 2) * Complex.exp (Complex.I ^ 2 * ↑‖v‖ ^ 2 / (4 * ↑b))
  have i := integral_re (GaussianFourier.integrable_cexp_neg_mul_sq_norm_add (b := b) h Complex.I v)
  --> i : ∫ (x : E), RCLike.re (Complex.exp (-↑b * ↑‖x‖ ^ 2 + Complex.I * ↑(inner ℝ v x))) = RCLike.re (∫ (x : E), Complex.exp (-↑b * ↑‖x‖ ^ 2 + Complex.I * ↑(inner ℝ v x)))
  have e : ((π:ℂ)/b)^((Module.finrank ℝ E : ℂ)/2) * Complex.exp (Complex.I^2*(‖v‖:ℂ)^2/(4*b)) = ((π/b)^(9/2:ℝ) * exp (-n2 v/(4*b)) : ℝ) := by
    rw [Complex.ofReal_mul, Complex.ofReal_cpow (by positivity)]; /-> ⊢ … = ↑(π / b) ^ ↑(9 / 2) * ↑(rexp (-n2 v / (4 * b))) -/ simp [n2_eq]
  rw [a, e] at i
  --> i : … = RCLike.re ↑((π / b) ^ (9 / 2) * rexp (-n2 v / (4 * b)))
  refine Eq.trans ?_ i
  --> ⊢ … = ∫ (x : E), RCLike.re (Complex.exp (-↑b * ↑‖x‖ ^ 2 + Complex.I * ↑(inner ℝ v x)))
  congr 1; ext k; /-> k : E  ⊢ rexp (-b * n2 k) * cos (inner ℝ k v) = RCLike.re (Complex.exp (-↑b * ↑‖k‖ ^ 2 + Complex.I * ↑(inner ℝ v k))) -/ simp [Complex.exp_re, n2_eq, sq, real_inner_comm]
def C9 : ℝ := (4*π)^(9/2:ℝ)
lemma JF {s : ℝ} (hs : 0 < s) (h : Integrable f) (k : Integrable g) :
    HI (fun k => (Fc f k * Fc g k + Fs f k * Fs g k) * exp (-(s^2/4)*n2 k)) (C9 * JJ s f g) := by
  have b : 0 < s^2/4 := by positivity
  have I : Integrable (Function.uncurry fun (k : E) (p : E × E) => exp (-(s^2/4)*n2 k) * (f p.1 * g p.2) * cos (inner ℝ k (p.2-p.1))) (volume.prod volume) :=
    ((gi b).1.mul_prod (h.mul_prod k)).mul_bdd (g := fun z : E × E × E => cos (inner ℝ z.1 (z.2.2-z.2.1))) (Continuous.aestronglyMeasurable (by fun_prop)) (ae_of_all _ fun _ => abs_cos_le_one _)
  refine HI.cg ⟨I.integral_prod_left, integral_integral_swap I⟩ (fun x => ?_) ?_
  --> x : E
  --> ⊢ ∫ (y : E × E), Function.uncurry (fun k p => rexp (-(s ^ 2 / 4) * n2 k) * (f p.1 * g p.2) * cos (inner ℝ k (p.2 - p.1))) (x, y) = (Fc f x * Fc g x + Fs f x * Fs g x) * rexp (-(s ^ 2 / 4) * n2 x)
  · rw [mul_comm]
    --> ⊢ … = rexp (-(s ^ 2 / 4) * n2 x) * (Fc f x * Fc g x + Fs f x * Fs g x)
    exact ((((hFc h x).pr (hFc k x)).add ((hFs h x).pr (hFs k x))).mul _).eq fun p => by simp only [Function.uncurry, inner_sub_right, cos_sub]; /-> p : E × E  ⊢ rexp (-(s ^ 2 / 4) * n2 x) * (f p.1 * cos (inner ℝ x p.1) * (g p.2 * cos (inner ℝ x p.2)) + f p.1 * sin (inner ℝ x p.1) * (g p.2 * sin (inner ℝ x p.2))) = rexp (-(s ^ 2 / 4) * n2 x) * (f p.1 * g p.2) * (cos (inner ℝ x p.2) * cos (inner ℝ x p.1) + sin (inner ℝ x p.2) * sin (inner ℝ x p.1)) -/ ring
  --> ⊢ ∫ (y : E × E) (x : E), Function.uncurry (fun k p => rexp (-(s ^ 2 / 4) * n2 k) * (f p.1 * g p.2) * cos (inner ℝ k (p.2 - p.1))) (x, y) = C9 * JJ s f g
  have e (p : E × E) : ∫ k : E, exp (-(s^2/4)*n2 k) * (f p.1 * g p.2) * cos (inner ℝ k (p.2-p.1)) = (π/(s^2/4))^(9/2:ℝ) * (f p.1 * g p.2 * exp (-n2 (p.2-p.1)/(4*(s^2/4)))) := by
    simp_rw [mul_right_comm _ (f p.1 * g p.2)]; rw [integral_mul_const, gcos b]; /-> ⊢ (π / (s ^ 2 / 4)) ^ (9 / 2) * … * (f p.1 * g p.2) = (π / (s ^ 2 / 4)) ^ (9 / 2) * (f p.1 * g p.2 * rexp (-n2 (p.2 - p.1) / (4 * (s ^ 2 / 4)))) -/ ring
  simp only [Function.uncurry, e, integral_const_mul]
  --> ⊢ (π / (s ^ 2 / 4)) ^ (9 / 2) * ∫ (a : E × E), f a.1 * g a.2 * rexp (-n2 (a.2 - a.1) / (4 * (s ^ 2 / 4))) = C9 * JJ s f g
  have m1 := (MeasurePreserving.id (volume : Measure E)).prod (⟨by fun_prop, Measure.map_addHaar_smul volume hs.ne'⟩ : MeasurePreserving (fun x : E => s • x) volume _)
  --> m1 : MeasurePreserving (Prod.map id fun x => s • x) (volume.prod volume) (volume.prod (ENNReal.ofReal |(s ^ Module.finrank ℝ E)⁻¹| • volume))
  have a1 := m1.integral_comp ((Homeomorph.refl E).prodCongr (Homeomorph.smulOfNeZero s hs.ne')).measurableEmbedding (fun p => f p.1 * g (p.1+p.2) * exp (-n2 p.2/(4*(s^2/4))))
  --> a1 : ∫ (x : E × E), f (Prod.map id (fun x => s • x) x).1 * g ((Prod.map id (fun x => s • x) x).1 + (Prod.map id (fun x => s • x) x).2) * rexp (-n2 (Prod.map id (fun x => s • x) x).2 / (4 * (s ^ 2 / 4))) ∂volume.prod volume = ∫ (y : E × E), f y.1 * g (y.1 + y.2) * rexp (-n2 y.2 / (4 * (s ^ 2 / 4))) ∂volume.prod (ENNReal.ofReal |(s ^ Module.finrank ℝ E)⁻¹| • volume)
  have a2 := (measurePreserving_prod_add (volume : Measure E) volume).integral_comp (MeasurableEquiv.shearAddRight E).measurableEmbedding (fun p => f p.1 * g p.2 * exp (-n2 (p.2-p.1)/(4*(s^2/4))))
  --> a2 : ∫ (x : E × E), f (x.1, x.1 + x.2).1 * g (x.1, x.1 + x.2).2 * rexp (-n2 ((x.1, x.1 + x.2).2 - (x.1, x.1 + x.2).1) / (4 * (s ^ 2 / 4))) ∂volume.prod volume = ∫ (y : E × E), f y.1 * g y.2 * rexp (-n2 (y.2 - y.1) / (4 * (s ^ 2 / 4))) ∂volume.prod volume
  have n (y : E) : -n2 (s • y)/(4*(s^2/4)) = -1*n2 y := by simp only [n2_eq, norm_smul, norm_of_nonneg hs.le]; /-> ⊢ -(s * ‖y‖) ^ 2 / (4 * (s ^ 2 / 4)) = -1 * ‖y‖ ^ 2 -/ field_simp
  simp only [add_sub_cancel_left] at a2
  --> a2 : ∫ (x : E × E), f x.1 * g (x.1 + x.2) * rexp (-n2 x.2 / (4 * (s ^ 2 / 4))) ∂volume.prod volume = …
  simp only [Prod.map_fst, Prod.map_snd, id, n, Measure.prod_smul_right, integral_smul_measure, a2] at a1
  --> a1 : ∫ (x : E × E), f x.1 * g (x.1 + s • x.2) * rexp (-1 * n2 x.2) ∂volume.prod volume = (ENNReal.ofReal |(s ^ Module.finrank ℝ E)⁻¹|).toReal • ∫ (y : E × E), f y.1 * g y.2 * rexp (-n2 (y.2 - y.1) / (4 * (s ^ 2 / 4))) ∂volume.prod volume
  rw [show JJ s f g = _ from a1, smul_eq_mul, ← mul_assoc]; congr 1
  --> ⊢ (π / (s ^ 2 / 4)) ^ (9 / 2) = C9 * (ENNReal.ofReal |(s ^ Module.finrank ℝ E)⁻¹|).toReal
  rw [show π/(s^2/4) = 4*π/s^2 by field_simp, div_rpow (by positivity) (by positivity), ← rpow_natCast_mul hs.le, ENNReal.toReal_ofReal (abs_nonneg _)]
  --> ⊢ (4 * π) ^ (9 / 2) / s ^ (↑2 * (9 / 2)) = C9 * |(s ^ Module.finrank ℝ E)⁻¹|
  norm_num [C9, abs_of_pos hs]; /-> ⊢ (4 * π) ^ (9 / 2) / s ^ 9 = (4 * π) ^ (9 / 2) * (s ^ 9)⁻¹ -/ rfl
lemma J0 (f g) : JJ 0 f g = Nb f g * Z9 := by
  simp only [JJ, zero_smul, add_zero]
  --> ⊢ ∫ (p : E × E), f p.1 * g p.1 * rexp (-1 * n2 p.2) = Nb f g * Z9
  refine (integral_prod_mul (fun x => f x * g x) (fun y => exp (-1*n2 y))).trans ?_
  --> ⊢ (∫ (x : E), f x * g x ∂volume) * ∫ (y : E), rexp (-1 * n2 y) ∂volume = Nb f g * Z9
  rw [(gi one_pos).2, div_one]; /-> ⊢ (∫ (x : E), f x * g x ∂volume) * π ^ (9 / 2) = Nb f g * Z9 -/ rfl
lemma Jc (h : Integrable f) (k : Dec g) : Continuous fun s => JJ s f g := by
  obtain ⟨C, b⟩ := k.bd
  --> C : ℝ;  b : ∀ (y : E), |g y| ≤ C
  have c := k.1
  --> c : Continuous g
  have I := ((hi h).pr (gi one_pos)).1
  --> I : Integrable (fun p => f p.1 * rexp (-1 * n2 p.2)) volume
  simp only [JJ, mul_right_comm (f _)]
  --> ⊢ Continuous fun s => ∫ (p : E × E), f p.1 * rexp (-1 * n2 p.2) * g (p.1 + s • p.2)
  exact continuous_of_dominated (fun s => I.1.mul (Continuous.aestronglyMeasurable (by fun_prop))) (fun s => ae_of_all _ fun p => norm_mul_le_of_le le_rfl (b _)) (I.norm.mul_const C) (ae_of_all _ fun p => by fun_prop)
lemma Jle (h : Integrable fun y => f y * f y) (s) : JJ s f f ≤ JJ 0 f f := by
  have a : HI _ (Nb f f * Z9) := ((hi h).pr (gi one_pos)).cg (fun _ => rfl) (by rw [div_one]; /-> ⊢ (∫ (x : E), f x * f x) * π ^ (9 / 2) = Nb f f * Z9 -/ rfl)
  --> a : HI (fun x => f x.1 * f x.1 * rexp (-1 * n2 x.2)) (Nb f f * Z9)
  have m : MeasurePreserving (fun p : E × E => (p.1 + s • p.2, p.2)) :=
    Measure.measurePreserving_swap.comp (((MeasurePreserving.id (volume : Measure E)).skew_product (g := fun z x : E => x + s • z) (by fun_prop) (ae_of_all _ fun z => map_add_right_eq_self volume _)).comp Measure.measurePreserving_swap)
  have b : HI (fun p : E × E => f (p.1 + s • p.2) * f (p.1 + s • p.2) * exp (-1*n2 p.2)) (Nb f f * Z9) :=
    ⟨m.integrable_comp_of_integrable a.1, by
      --> ⊢ ∫ (x : E × E), (fun p => f (p.1 + s • p.2) * f (p.1 + s • p.2) * rexp (-1 * n2 p.2)) x = Nb f f * Z9
      have := integral_map m.aemeasurable (m.map_eq.symm ▸ a.1.1)
      --> this : ∫ (y : E × E), f y.1 * f y.1 * rexp (-1 * n2 y.2) ∂Measure.map (fun p => (p.1 + s • p.2, p.2)) volume = ∫ (x : E × E), f (x.1 + s • x.2, x.2).1 * f (x.1 + s • x.2, x.2).1 * rexp (-1 * n2 (x.1 + s • x.2, x.2).2) ∂volume
      rw [m.map_eq, a.2] at this; /-> this : Nb f f * Z9 = … -/ exact this.symm⟩
  rw [J0]
  --> ⊢ JJ s f f ≤ Nb f f * Z9
  by_cases i : Integrable fun p : E × E => f p.1 * f (p.1 + s • p.2) * exp (-1*n2 p.2)
  --> i : Integrable (fun p => f p.1 * f (p.1 + s • p.2) * rexp (-1 * n2 p.2)) volume
  · have := ((hi i).mul 2).le (a.add b) fun p => by linarith [mul_nonneg (sq_nonneg (f p.1 - f (p.1 + s • p.2))) (exp_pos (-1*n2 p.2)).le]
    --> this : 2 * ∫ (x : E × E), f x.1 * f (x.1 + s • x.2) * rexp (-1 * n2 x.2) ≤ Nb f f * Z9 + Nb f f * Z9
    unfold JJ; /-> ⊢ ∫ (p : E × E), f p.1 * f (p.1 + s • p.2) * rexp (-1 * n2 p.2) ≤ Nb f f * Z9 -/ linarith
  --> i : ¬Integrable (fun p => f p.1 * f (p.1 + s • p.2) * rexp (-1 * n2 p.2)) volume
  · rw [JJ, integral_undef i]; /-> ⊢ 0 ≤ Nb f f * Z9 -/ exact mul_nonneg (Nb0 f) Z9p.le
lemma Jsym {s : ℝ} (hs : 0 ≤ s) (h : Integrable f) (k : Integrable g) : JJ s f g = JJ s g f := by
  rcases hs.eq_or_lt with rfl | hs
  --> hs : 0 ≤ 0  ⊢ JJ 0 f g = JJ 0 g f
  · simp only [J0, Nb, mul_comm (f _)]
  --> hs : 0 < s
  exact mul_left_cancel₀ (a := C9) (by unfold C9; positivity) ((JF hs h k).2.symm.trans ((JF hs k h).eq fun _ => by ring))
lemma Fd (h : Gd f) (k : E) (i) : Fc (pd f i) k = k i * Fs f k ∧ Fs (pd f i) k = -k i * Fc f k := by
  have d (y) : HG (fun x => inner ℝ k x) (fun i => k i) y := ⟨innerSL ℝ k, (innerSL ℝ k).hasFDerivAt, fun i => by simp [ee, EuclideanSpace.inner_single_right]⟩
  have K {g : E → ℝ} {a b c} (dg : Differentiable ℝ g) (A : HI (fun x => pd f i x * g x) a) (B : HI (fun x => f x * pd g i x) b) (C : HI (fun x => f x * g x) c) : b = -a := by
    rw [← A.2, ← B.2]
    --> ⊢ ∫ (x : E), (fun x => f x * pd g i x) x = -∫ (x : E), (fun x => pd f i x * g x) x
    exact integral_mul_fderiv_eq_neg_fderiv_mul_of_integrable A.1 B.1 C.1 (fun x _ => h.c.differentiable one_ne_zero x) (fun x _ => dg x)
  have a := K (by have := (innerSL ℝ k).differentiable.cos; exact this) (hFc (h.p i).int k) (((hFs h.d.int k).mul (-k i)).cg (fun y => by rw [((d y).comp (hasDerivAt_cos _)).pd]; ring) rfl) (hFc h.d.int k)
  --> a : -k.ofLp i * Fs f k = -Fc (pd f i) k
  have b := K (by have := (innerSL ℝ k).differentiable.sin; exact this) (hFs (h.p i).int k) (((hFc h.d.int k).mul (k i)).cg (fun y => by rw [((d y).comp (hasDerivAt_sin _)).pd]; ring) rfl) (hFs h.d.int k)
  --> b : k.ofLp i * Fc f k = -Fs (pd f i) k
  constructor <;> linarith
lemma dual (i1 : Integrable g) (i2 : Integrable fun y => g y * g y) (n : ℕ) (a s : ℕ → ℝ) {a0 c : ℝ} (h0 : 0 ≤ a0) (hc : 0 < c) (ha : ∀ j < n, 0 ≤ a j ∧ 0 < s j)
    (H : ∀ x, 0 ≤ x → 1 ≤ (a0 + ∑ j ∈ Finset.range n, a j * exp (-(s j^2/2)*x)) * (x+c)) (h : Gd f) (t : ℝ) :
    0 ≤ t^2*((a0*JJ 0 g g + ∑ j ∈ Finset.range n, a j * JJ (s j) g g)/Z9) + 2*t*Nb g f + (Tb f f/2 + c*Nb f f) := by
  let F (e) := t^2*(a0*JJ 0 g g + ∑ j ∈ Finset.range n, a j * JJ (s j) g g) + 2*t*JJ e g f + (1/2*∑ i, JJ e (pd f i) (pd f i) + c*JJ e f f)
  have C : Continuous F := by
    have := Jc i1 h.d; have := Jc h.d.int h.d; have := fun i => Jc (h.p i).int (h.p i)
    --> this✝¹ : Continuous fun s => JJ s g f;  this✝ : Continuous fun s => JJ s f f
    --> this : ∀ (i : I9), Continuous fun s => JJ s (pd f i) (pd f i)
    fun_prop
  have C0 : 0 < C9 := by unfold C9; /-> ⊢ 0 < (4 * π) ^ (9 / 2) -/ positivity
  have : 0 ≤ F 0 := ge_of_tendsto ((C.tendsto 0).mono_left (nhdsWithin_le_nhds (s := Set.Ioi 0))) (eventually_nhdsWithin_of_forall fun e (he : 0 < e) => by
    --> e : ℝ;  he : 0 < e  ⊢ 0 ≤ F e
    have := ((((((JF he i1 i1).mul a0).add (HI.sum (Finset.range n) fun j hj => (JF (ha j (by simpa using hj)).2 i1 i1).mul (a j))).mul (t^2)).add ((JF he i1 h.d.int).mul (2*t))).add (((HI.sum Finset.univ fun i _ => JF he (h.p i).int (h.p i).int).mul (1/2)).add ((JF he h.d.int h.d.int).mul c))).nn fun k => by
      --> k : E  ⊢ (long)
      have n0 := n20 k
      --> n0 : 0 ≤ n2 k  ⊢ (long)
      have H := H (n2 k/2) (by positivity)
      --> H : 1 ≤ (a0 + ∑ j ∈ Finset.range n, a j * rexp (-(s j ^ 2 / 2) * (n2 k / 2))) * (n2 k / 2 + c)
      --> ⊢ (long)
      have e1 (j) : -(s j^2/2)*(n2 k/2) = -(s j^2/4)*n2 k := by ring
      have e2 : ∑ i, (Fc (pd f i) k * Fc (pd f i) k + Fs (pd f i) k * Fs (pd f i) k) = n2 k * (Fc f k^2+Fs f k^2) := by
        rw [n2, Finset.sum_mul]; congr 1; ext i; rw [(Fd h k i).1, (Fd h k i).2]; /-> i : I9  ⊢ k.ofLp i * Fs f k * (k.ofLp i * Fs f k) + -k.ofLp i * Fc f k * (-k.ofLp i * Fc f k) = k.ofLp i ^ 2 * (Fc f k ^ 2 + Fs f k ^ 2) -/ ring
      simp only [e1] at H
      --> H : 1 ≤ (a0 + ∑ x ∈ Finset.range n, a x * rexp (-(s x ^ 2 / 4) * n2 k)) * (n2 k / 2 + c)  ⊢ (long)
      simp only [mul_left_comm (a _), ← Finset.mul_sum, ← Finset.sum_mul, e2]
      --> ⊢ 0 ≤ t ^ 2 * (a0 * ((Fc g k * Fc g k + Fs g k * Fs g k) * rexp (-(e ^ 2 / 4) * n2 k)) + (Fc g k * Fc g k + Fs g k * Fs g k) * ∑ i ∈ Finset.range n, a i * rexp (-(s i ^ 2 / 4) * n2 k)) + 2 * t * ((Fc g k * Fc f k + Fs g k * Fs f k) * rexp (-(e ^ 2 / 4) * n2 k)) + (1 / 2 * (n2 k * (Fc f k ^ 2 + Fs f k ^ 2) * rexp (-(e ^ 2 / 4) * n2 k)) + c * ((Fc f k * Fc f k + Fs f k * Fs f k) * rexp (-(e ^ 2 / 4) * n2 k)))
      have m0 : 0 ≤ ∑ j ∈ Finset.range n, a j * exp (-(s j^2/4)*n2 k) := Finset.sum_nonneg fun j hj => mul_nonneg (ha j (by simpa using hj)).1 (exp_pos _).le
      generalize ∑ j ∈ Finset.range n, a j * exp (-(s j^2/4)*n2 k) = m at *
      --> m : ℝ;  H : 1 ≤ (a0 + m) * (n2 k / 2 + c);  m0 : 0 ≤ m
      --> ⊢ 0 ≤ t ^ 2 * (… + (Fc g k * Fc g k + Fs g k * Fs g k) * m) + … + …
      have w0 := exp_pos (-(e^2/4)*n2 k)
      --> w0 : 0 < rexp (-(e ^ 2 / 4) * n2 k)
      have w1 : 0 ≤ 1 - exp (-(e^2/4)*n2 k) := by simp; /-> ⊢ 0 ≤ e ^ 2 / 4 * n2 k -/ positivity
      generalize exp (-(e^2/4)*n2 k) = w at *
      --> w : ℝ;  w0 : 0 < w;  w1 : 0 ≤ 1 - w
      --> ⊢ 0 ≤ t ^ 2 * (a0 * ((Fc g k * Fc g k + Fs g k * Fs g k) * w) + …) + 2 * t * ((Fc g k * Fc f k + Fs g k * Fs f k) * w) + (1 / 2 * (n2 k * (Fc f k ^ 2 + Fs f k ^ 2) * w) + c * ((Fc f k * Fc f k + Fs f k * Fs f k) * w))
      have H := sub_nonneg.2 H
      --> H : 0 ≤ (a0 + m) * (n2 k / 2 + c) - 1
      refine nonneg_of_mul_nonneg_right (a := n2 k/2+c) ?_ (by positivity)
      --> ⊢ 0 ≤ (n2 k / 2 + c) * (… + …)
      have : 0 ≤ w*((t*Fc g k+(n2 k/2+c)*Fc f k)^2+(t*Fs g k+(n2 k/2+c)*Fs f k)^2) + t^2*(Fc g k^2+Fs g k^2)*(w*((a0+m)*(n2 k/2+c)-1)+(1-w)*m*(n2 k/2+c)) := by positivity
      linarith
    --> this : 0 ≤ t ^ 2 * (a0 * (C9 * JJ e g g) + ∑ i ∈ Finset.range n, a i * (C9 * JJ (s i) g g)) + 2 * t * (C9 * JJ e g f) + (1 / 2 * ∑ i, C9 * JJ e (pd f i) (pd f i) + c * (C9 * JJ e f f))
    simp only [mul_left_comm (a _), ← Finset.mul_sum] at this
    --> this : 0 ≤ t ^ 2 * (a0 * (C9 * JJ e g g) + C9 * ∑ i ∈ Finset.range n, a i * JJ (s i) g g) + 2 * t * (C9 * JJ e g f) + (1 / 2 * (C9 * ∑ i, JJ e (pd f i) (pd f i)) + c * (C9 * JJ e f f))
    refine nonneg_of_mul_nonneg_right ?_ C0
    --> ⊢ 0 ≤ C9 * F e
    simp only [F]; /-> ⊢ 0 ≤ C9 * (t ^ 2 * (a0 * JJ 0 g g + ∑ j ∈ Finset.range n, a j * JJ (s j) g g) + 2 * t * JJ e g f + (1 / 2 * ∑ i, JJ e (pd f i) (pd f i) + c * JJ e f f)) -/ linarith [mul_le_mul_of_nonneg_left (Jle i2 e) (show 0 ≤ C9*t^2*a0 by positivity)])
  have z := Z9p
  --> z : 0 < Z9
  refine (div_nonneg this z.le).trans_eq ?_
  --> ⊢ F 0 / Z9 = …
  simp only [F, J0, ← Finset.sum_mul, Tb, Nb]; /-> ⊢ (t ^ 2 * (a0 * ((∫ (y : E), g y * g y) * Z9) + …) + 2 * t * ((∫ (y : E), g y * f y) * Z9) + (1 / 2 * ((∑ i, ∫ (y : E), pd f i y * pd f i y) * Z9) + c * ((∫ (y : E), f y * f y) * Z9))) / Z9 = (t ^ 2 * ((a0 * ((∫ (y : E), g y * g y) * Z9) + ∑ j ∈ Finset.range n, a j * JJ (s j) g g) / Z9) + 2 * t * ∫ (y : E), g y * f y) + ((∑ i, ∫ (y : E), pd f i y * pd f i y) / 2 + c * ∫ (y : E), f y * f y) -/ field_simp
end
end S
end

open MeasureTheory Real Filter Topology Matrix
noncomputable section
namespace S
def nu : ℝ := 273.132/7702.25354
def YY : Fin 4 → V3 := ![![0,0,1-nu],![1,-mu,-nu],![-1,-mu,-nu],![0,1-mu,-nu]]
def P0 : (E × Space) →ₗ[ℝ] (Fin 4 → Space) where
  toFun p i := WithLp.toLp 2 fun k => (∑ a, YY i a * (kk a * p.1 (a,k)) + p.2 k)/UU
  map_add' _ _ := by ext; simp [Fin.sum_univ_three]; /-> x✝ : Fin 4;  i✝ : Fin 3  ⊢ (long) -/ ring
  map_smul' _ _ := by ext; simp [Fin.sum_univ_three]; /-> x✝ : Fin 4;  i✝ : Fin 3  ⊢ (YY x✝ 0 * (kk 0 * (x✝² * x✝¹.1.ofLp (0, i✝))) + YY x✝ 1 * (kk 1 * (x✝² * x✝¹.1.ofLp (1, i✝))) + YY x✝ 2 * (kk 2 * (x✝² * x✝¹.1.ofLp (2, i✝))) + x✝² * x✝¹.2.ofLp i✝) / UU = x✝² * ((YY x✝ 0 * (kk 0 * x✝¹.1.ofLp (0, i✝)) + YY x✝ 1 * (kk 1 * x✝¹.1.ofLp (1, i✝)) + YY x✝ 2 * (kk 2 * x✝¹.1.ofLp (2, i✝)) + x✝¹.2.ofLp i✝) / UU) -/ ring
lemma P0a (p i k) : P0 p i k = (∑ a, YY i a * (kk a * p.1 (a,k)) + p.2 k)/UU := rfl
lemma P0i : Function.Injective P0 := by
  rw [injective_iff_map_eq_zero]; intro p h
  --> p : E × Space;  h : P0 p = 0  ⊢ p = 0
  have this (k) : (∀ a, kk a * p.1 (a,k) = 0) ∧ p.2 k = 0 := by
    have e (i) : P0 p i k = 0 := by simp [h]
    have a := e 0; have b := e 1; have c := e 2; have d := e 3
    --> a : (P0 p 0).ofLp k = 0;  b : (P0 p 1).ofLp k = 0;  c : (P0 p 2).ofLp k = 0;  d : (P0 p 3).ofLp k = 0
    simp only [P0a, Fin.sum_univ_three, YY, Matrix.cons_val, mu, nu, UU] at a b c d
    --> a : (0 * (kk 0 * p.1.ofLp (0, k)) + 0 * (kk 1 * p.1.ofLp (1, k)) + (1 - 273.132 / 7702.25354) * (kk 2 * p.1.ofLp (2, k)) + p.2.ofLp k) / 821.686 = 0
    --> b : (1 * (kk 0 * p.1.ofLp (0, k)) + -(5496.92154 / 7429.12154) * (kk 1 * p.1.ofLp (1, k)) + -(273.132 / 7702.25354) * (kk 2 * p.1.ofLp (2, k)) + p.2.ofLp k) / 821.686 = 0
    --> c : (-1 * (kk 0 * p.1.ofLp (0, k)) + -(5496.92154 / 7429.12154) * (kk 1 * p.1.ofLp (1, k)) + -(273.132 / 7702.25354) * (kk 2 * p.1.ofLp (2, k)) + p.2.ofLp k) / 821.686 = 0
    --> d : (0 * (kk 0 * p.1.ofLp (0, k)) + (1 - 5496.92154 / 7429.12154) * (kk 1 * p.1.ofLp (1, k)) + -(273.132 / 7702.25354) * (kk 2 * p.1.ofLp (2, k)) + p.2.ofLp k) / 821.686 = 0
    norm_num at a b c d
    --> a : 371456077 / 385112677 * (kk 2 * p.1.ofLp (2, k)) + p.2.ofLp k = 0
    --> b : kk 0 * p.1.ofLp (0, k) + -(274846077 / 371456077 * (kk 1 * p.1.ofLp (1, k))) + -(13656600 / 385112677 * (kk 2 * p.1.ofLp (2, k))) + p.2.ofLp k = 0
    --> c : -(kk 0 * p.1.ofLp (0, k)) + -(274846077 / 371456077 * (kk 1 * p.1.ofLp (1, k))) + -(13656600 / 385112677 * (kk 2 * p.1.ofLp (2, k))) + p.2.ofLp k = 0
    --> d : 96610000 / 371456077 * (kk 1 * p.1.ofLp (1, k)) + -(13656600 / 385112677 * (kk 2 * p.1.ofLp (2, k))) + p.2.ofLp k = 0
    refine ⟨fun a => ?_, by linarith⟩
    --> a : Fin 3  ⊢ kk a * p.1.ofLp (a, k) = 0
    rcases (by decide : ∀ k : Fin 3, k = 0 ∨ k = 1 ∨ k = 2) a with rfl|rfl|rfl <;> linarith
  ext i
  --> i : I9  ⊢ p.1.ofLp i = 0.1.ofLp i
  · simpa [(kk0 _).ne'] using (this i.2).1 i.1
  --> i : Fin 3  ⊢ p.2.ofLp i = 0.2.ofLp i
  · exact (this i).2
def PP : (E × Space) ≃L[ℝ] (Fin 4 → Space) := (P0.linearEquivOfInjective P0i (by simp [Module.finrank_pi_fintype])).toContinuousLinearEquiv
lemma PPa (p i k) : PP p i k = (∑ a, YY i a * (kk a * p.1 (a,k)) + p.2 k)/UU := rfl
lemma UU0 : 0 < UU := by norm_num [UU]
lemma pot (p) : particles.potential (PP p) = UU * Vp p.1 := by
  have this (i j q) (h : ∀ a, wr q a = YY j a - YY i a) : ‖PP p i - PP p j‖ = rr (ww q) p.1 / UU := by
    rw [EuclideanSpace.norm_eq, rr, ← sqrt_sq UU0.le, ← sqrt_div (sn0 _ _)]; congr 1
    --> ⊢ ∑ i_1, ‖(PP p i - PP p j).ofLp i_1‖ ^ 2 = sn (ww q) (co p.1) / UU ^ 2
    simp only [norm_eq_abs, sq_abs, PiLp.sub_apply, PPa, sn, dotProduct, ww, h, co_ap, Fin.sum_univ_three]; ring
  have I : Finset.Iio (0:Fin 4) = ∅ ∧ Finset.Iio (1:Fin 4) = {0} ∧ Finset.Iio (2:Fin 4) = {0,1} ∧ Finset.Iio (3:Fin 4) = {0,1,2} := by decide
  simp only [particles, moving, Fin.sum_univ_four, I]
  simp [nuclearRepulsion]
  --> ⊢ -1 / ‖PP p 1 - PP p 0‖ + (-1 / ‖PP p 2 - PP p 0‖ + ‖PP p 2 - PP p 1‖⁻¹) + (‖PP p 3 - PP p 0‖⁻¹ + (-1 / ‖PP p 3 - PP p 1‖ + -1 / ‖PP p 3 - PP p 2‖)) = UU * Vp p.1
  rw [this 1 0 0, this 2 0 1, this 3 0 2, this 2 1 3, this 3 1 4, this 3 2 5]
  --> ⊢ -1 / (rr (ww 0) p.1 / UU) + (-1 / (rr (ww 1) p.1 / UU) + (rr (ww 3) p.1 / UU)⁻¹) + ((rr (ww 2) p.1 / UU)⁻¹ + (-1 / (rr (ww 4) p.1 / UU) + -1 / (rr (ww 5) p.1 / UU))) = UU * Vp p.1
  · simp [Vp, Fin.sum_univ_six, qq, div_eq_mul_inv]; /-> ⊢ -(UU * (rr (ww 0) p.1)⁻¹) + (-(UU * (rr (ww 1) p.1)⁻¹) + UU * (rr (ww 3) p.1)⁻¹) + (UU * (rr (ww 2) p.1)⁻¹ + (-(UU * (rr (ww 4) p.1)⁻¹) + -(UU * (rr (ww 5) p.1)⁻¹))) = UU * (-(rr (ww 0) p.1)⁻¹ + -(rr (ww 1) p.1)⁻¹ + (rr (ww 2) p.1)⁻¹ + (rr (ww 3) p.1)⁻¹ + -(rr (ww 4) p.1)⁻¹ + -(rr (ww 5) p.1)⁻¹) -/ ring
  --> ⊢ ∀ (a : Fin 3), wr 5 a = YY 2 a - YY 3 a
  all_goals intro a; fin_cases a <;> simp [wr, YY] <;> ring
def dR (F : Space → ℝ) (k : Fin 3) (R) := fderiv ℝ F R (EuclideanSpace.single k 1)
def cR : ℝ := UU/7702.25354/2
lemma slice {ψ : (Fin 4 → Space) → ℝ} (h : ContDiff ℝ 1 ψ) (p : E × Space) :
    (∀ i, pd (fun y => ψ (PP (y,p.2))) i p.1 = fderiv ℝ ψ (PP p) (PP (ee i,0))) ∧ ∀ k, dR (fun R => ψ (PP (p.1,R))) k p.2 = fderiv ℝ ψ (PP p) (PP (0,EuclideanSpace.single k 1)) := by
  obtain ⟨y, R⟩ := p
  --> y : E;  R : Space
  --> ⊢ (∀ (i : I9), pd (fun y_1 => ψ (PP (y_1, (y, R).2))) i (y, R).1 = (fderiv ℝ ψ (PP (y, R))) (PP (ee i, 0))) ∧ ∀ (k : Fin 3), dR (fun R_1 => ψ (PP ((y, R).1, R_1))) k (y, R).2 = (fderiv ℝ ψ (PP (y, R))) (PP (0, EuclideanSpace.single k 1))
  have d := (h.differentiable one_ne_zero _).hasFDerivAt.comp (y,R) PP.hasFDerivAt
  --> d : HasFDerivAt (ψ ∘ ⇑PP) (fderiv ℝ ψ (PP (y, R)) ∘SL ↑PP) (y, R)
  have a := (d.comp y (hasFDerivAt_prodMk_left (𝕜 := ℝ) y R)).fderiv
  --> a : fderiv ℝ ((ψ ∘ ⇑PP) ∘ fun e => (e, R)) y = (fderiv ℝ ψ (PP (y, R)) ∘SL ↑PP) ∘SL ContinuousLinearMap.inl ℝ E Space
  have b := (d.comp R (hasFDerivAt_prodMk_right (𝕜 := ℝ) y R)).fderiv
  --> b : fderiv ℝ ((ψ ∘ ⇑PP) ∘ Prod.mk y) R = (fderiv ℝ ψ (PP (y, R)) ∘SL ↑PP) ∘SL ContinuousLinearMap.inr ℝ E Space
  exact ⟨fun i => congrArg (· (ee i)) a, fun k => congrArg (· (EuclideanSpace.single k 1)) b⟩
lemma dens {ψ : (Fin 4 → Space) → ℝ} (h : ContDiff ℝ 1 ψ) (e) (p : E × Space) :
    kinetic particles.mass ψ (PP p) + particles.potential (PP p) * ψ (PP p)^2 - UU*e*ψ (PP p)^2 =
    UU * (qd 1 e (fun y => ψ (PP (y,p.2))) (fun y => ψ (PP (y,p.2))) p.1 + cR * ∑ k, dR (fun R => ψ (PP (p.1,R))) k p.2^2) := by
  have a (i : I9) : PP (ee i,0) = kk i.1 • ∑ j, (YY j i.1/UU) • (Pi.single j (EuclideanSpace.single i.2 1) : Fin 4 → Space) := by
    ext j k; obtain ⟨a, l⟩ := i
    --> j : Fin 4;  k a l : Fin 3
    --> ⊢ (PP (ee (a, l), 0) j).ofLp k = ((kk (a, l).1 • ∑ j, (YY j (a, l).1 / UU) • Pi.single j (EuclideanSpace.single (a, l).2 1)) j).ofLp k
    by_cases c : k = l <;> simp [PPa, ee, Pi.single_apply, c]; /-> c : k = l  ⊢ YY j a * kk a / UU = kk a * (YY j a / UU) -/ ring
  have b (l : Fin 3) : PP (0,EuclideanSpace.single l 1) = ∑ j, (1/UU) • (Pi.single j (EuclideanSpace.single l 1) : Fin 4 → Space) := by
    ext j k; /-> j : Fin 4;  k : Fin 3  ⊢ (PP (0, EuclideanSpace.single l 1) j).ofLp k = ((∑ j, …) j).ofLp k -/ by_cases c : k = l <;> simp [PPa, Pi.single_apply, c]
  simp only [qd, (slice h p).1, (slice h p).2, a, b, map_sum, map_smul, smul_eq_mul, kinetic, pot, ← sq, mul_pow, kk2]
  obtain ⟨d, hd⟩ : ∃ d : Fin 4 → Fin 3 → ℝ, ∀ j k, fderiv ℝ ψ (PP p) (Pi.single j (EuclideanSpace.single k 1)) = d j k := ⟨_, fun _ _ => rfl⟩
  simp only [hd]
  --> ⊢ ∑ x, ∑ x_1, d x x_1 ^ 2 / (2 * particles.mass x) + UU * Vp p.1 * ψ (PP p) ^ 2 - UU * e * ψ (PP p) ^ 2 = UU * (1 / 2 * ∑ x, kq x.1 * (∑ x_1, YY x_1 x.1 / UU * d x_1 x.2) ^ 2 + 1 * (Vp p.1 * ψ (PP (p.1, p.2)) ^ 2) - e * ψ (PP (p.1, p.2)) ^ 2 + cR * ∑ x, (∑ x_1, 1 / UU * d x_1 x) ^ 2)
  simp only [Fintype.sum_prod_type, Fin.sum_univ_three, Fin.sum_univ_four, particles, moving, YY, kq, Matrix.cons_val, mu, nu, cR, UU, Prod.mk.eta]; norm_num; ring
instance haarES : (volume : Measure (E × Space)).IsAddHaarMeasure := Measure.prod.instIsAddHaarMeasure _ _
lemma sqi {X : Type} [NormedAddCommGroup X] [MeasureSpace X] [BorelSpace X] [IsFiniteMeasureOnCompacts (volume : Measure X)] {f : X → ℝ} (c : Continuous f) (s : HasCompactSupport f) : Integrable fun x => f x^2 :=
  by simp only [sq]; /-> ⊢ Integrable (fun x => f x * f x) volume -/ exact Continuous.integrable_of_hasCompactSupport (f := f*f) (c.mul c) s.mul_left
lemma ener {ψ : (Fin 4 → Space) → ℝ} (h : ContDiff ℝ 1 ψ) (s : HasCompactSupport ψ) (e) : ∃ c, 0 < c ∧
    HI (fun p : E × Space => qd 1 e (fun y => ψ (PP (y,p.2))) (fun y => ψ (PP (y,p.2))) p.1 + cR * ∑ k, dR (fun R => ψ (PP (p.1,R))) k p.2^2) (c * (particles.energy ψ - UU*e*∫ x, ψ x^2)) := by
  obtain ⟨c, c0, H⟩ := chg PP.toLinearEquiv
  --> c : ℝ;  c0 : 0 < c;  H : ∀ (F : (Fin 4 → Space) → ℝ) (a : ℝ), HI F a → HI (fun x => F (↑PP x)) (c * a)
  obtain ⟨_, -, K⟩ := chg PP.symm.toLinearEquiv
  --> K : ∀ (F : E × Space → ℝ) (a : ℝ), HI F a → HI (fun x => F (↑PP.symm x)) (w✝ * a)
  have cn := h.continuous
  --> cn : Continuous ψ
  have u := UU0
  --> u : 0 < UU
  have a : Integrable (kinetic particles.mass ψ) := integrable_finset_sum _ fun i _ => integrable_finset_sum _ fun k _ => (sqi ((h.continuous_fderiv one_ne_zero).clm_apply continuous_const) (s.fderiv_apply ℝ _)).div_const _
  have b : Integrable fun p : E × Space => particles.potential (PP p) * ψ (PP p)^2 := by
    have i := (dec_g one_pos).iv.mul_prod (integrable_one_add_norm (E := Space) (μ := volume) (r := 4) (by norm_num))
    --> i : Integrable (fun z => Vp z.1 * rexp (-1 * n2 z.1) * (1 + ‖z.2‖) ^ (-4)) (volume.prod volume)
    let G (p : E × Space) := ψ (PP p) * (UU * ψ (PP p) / (exp (-1*n2 p.1) * (1+‖p.2‖)^(-4:ℝ)))
    have c : Continuous G := Continuous.mul (by fun_prop) (Continuous.div (by fun_prop) (Continuous.mul (by fun_prop) (Continuous.rpow_const (by fun_prop) fun _ => .inl (by positivity))) fun _ => by positivity)
    have s : HasCompactSupport G := (s.comp_homeomorph PP.toHomeomorph).mul_right
    refine (i.mul_bdd c.aestronglyMeasurable (ae_of_all _ (s.exists_bound_of_continuous c).choose_spec)).congr (ae_of_all _ fun p => ?_)
    --> p : E × Space  ⊢ (fun x => Vp x.1 * rexp (-1 * n2 x.1) * (1 + ‖x.2‖) ^ (-4) * G x) p = … p
    simp only [G, pot]; /-> ⊢ Vp p.1 * rexp (-1 * n2 p.1) * (1 + ‖p.2‖) ^ (-4) * (ψ (PP p) * (UU * ψ (PP p) / (rexp (-1 * n2 p.1) * (1 + ‖p.2‖) ^ (-4)))) = UU * Vp p.1 * ψ (PP p) ^ 2 -/ field_simp
  have b : Integrable fun x => particles.potential x * ψ x^2 := by simpa using (K _ _ (hi b)).1
  have b : HI (fun x => kinetic particles.mass ψ x + particles.potential x * ψ x^2) (particles.energy ψ) := hi (a.add b)
  refine ⟨UU⁻¹*c, by positivity, ((H _ _ (b.sub ((hi (sqi cn s)).mul (UU*e)))).mul UU⁻¹).cg (fun p => ?_) (by ring)⟩
  --> p : E × Space
  --> ⊢ UU⁻¹ * (kinetic particles.mass ψ (↑PP p) + particles.potential (↑PP p) * ψ (↑PP p) ^ 2 - UU * e * ψ (↑PP p) ^ 2) = …
  rw [inv_mul_eq_iff_eq_mul₀ u.ne']; /-> ⊢ … - UU * e * ψ (↑PP p) ^ 2 = UU * (… + …) -/ exact dens h e p
lemma lower {e} (H : ∀ f, ContDiff ℝ 1 f → HasCompactSupport f → 0 ≤ Qs 1 e f f) {ψ} (h : particles.IsState ψ) : UU*e ≤ particles.energy ψ := by
  obtain ⟨h, s, -, n⟩ := h
  --> h : ContDiff ℝ (↑⊤) ψ;  s : HasCompactSupport ψ;  n : ∫ (x : Fin 4 → Space), ψ x ^ 2 = 1
  have h : ContDiff ℝ 1 ψ := h.of_le (by simp)
  obtain ⟨c, c0, i, v⟩ := ener h s e
  --> c : ℝ;  c0 : 0 < c
  --> i : Integrable (fun p => qd 1 e (fun y => ψ (PP (y, p.2))) (fun y => ψ (PP (y, p.2))) p.1 + cR * ∑ k, dR (fun R => ψ (PP (p.1, R))) k p.2 ^ 2) volume
  --> v : ∫ (x : E × Space), (fun p => qd 1 e (fun y => ψ (PP (y, p.2))) (fun y => ψ (PP (y, p.2))) p.1 + cR * ∑ k, dR (fun R => ψ (PP (p.1, R))) k p.2 ^ 2) x = c * (particles.energy ψ - UU * e * ∫ (x : Fin 4 → Space), ψ x ^ 2)
  rw [n, mul_one, Measure.volume_eq_prod, integral_prod_symm _ i] at v
  --> v : ∫ (y : Space) (x : E), qd 1 e (fun y_1 => ψ (PP (y_1, (x, y).2))) (fun y_1 => ψ (PP (y_1, (x, y).2))) (x, y).1 + cR * ∑ k, dR (fun R => ψ (PP ((x, y).1, R))) k (x, y).2 ^ 2 = c * (particles.energy ψ - UU * e)
  refine sub_nonneg.1 (nonneg_of_mul_nonneg_right (le_of_le_of_eq (integral_nonneg_of_ae ?_) v) c0)
  --> ⊢ 0 ≤ᵐ[volume] fun x => ∫ (x_1 : E), qd 1 e (fun y => ψ (PP (y, (x_1, x).2))) (fun y => ψ (PP (y, (x_1, x).2))) (x_1, x).1 + cR * ∑ k, dR (fun R => ψ (PP ((x_1, x).1, R))) k (x_1, x).2 ^ 2
  filter_upwards [Integrable.prod_left_ae i] with R i
  --> R : Space
  --> i : Integrable (fun x => qd 1 e (fun y => ψ (PP (y, R))) (fun y => ψ (PP (y, R))) x + cR * ∑ k, dR (fun R => ψ (PP (x, R))) k R ^ 2) volume
  --> ⊢ 0 R ≤ ∫ (x : E), qd 1 e (fun y => ψ (PP (y, R))) (fun y => ψ (PP (y, R))) x + cR * ∑ k, dR (fun R => ψ (PP (x, R))) k R ^ 2
  have c : ContDiff ℝ 1 fun y => ψ (PP (y,R)) := h.comp (PP.contDiff.comp (by fun_prop))
  have s : HasCompactSupport fun y => ψ (PP (y,R)) := .intro (IsCompact.image s (continuous_fst.comp PP.symm.continuous)) fun y hy => image_eq_zero_of_notMem_tsupport fun m => hy ⟨_, m, by simp⟩
  exact (H _ c s).trans ((hQ 1 e (gd_cs c s) (gd_cs c s)).le (hi i) fun y => le_add_of_nonneg_right (by have := UU0; unfold cR; /-> y : E;  this : 0 < UU  ⊢ 0 ≤ UU / 7702.25354 / 2 * ∑ k, dR (fun R => ψ (PP (y, R))) k R ^ 2 -/ positivity))
lemma flat {ε : ℝ} (h : 0 < ε) : ∃ (η : Space → ℝ) (a b : ℝ), ContDiff ℝ (⊤ : ℕ∞) η ∧ HasCompactSupport η ∧ HI (fun R => η R^2) a ∧ HI (fun R => ∑ k, dR η k R^2) b ∧ 0 < a ∧ b < ε*a := by
  let B : ContDiffBump (0 : Space) := ⟨1, 2, one_pos, one_lt_two⟩
  have a : 0 < ∫ R, B R^2 := integral_pos_of_integrable_nonneg_nonzero (x := 0) (B.continuous.pow 2) (sqi B.continuous B.hasCompactSupport) (fun _ => sq_nonneg _) (by simp [B.one_of_mem_closedBall (Metric.mem_closedBall_self B.rIn_pos.le)])
  obtain ⟨t, ht, t0⟩ : ∃ t : ℝ, t^2 * (∫ R, ∑ k, dR B k R^2) < ε * ∫ R, B R^2 ∧ 0 < t :=
    (((Continuous.tendsto' (f := fun t : ℝ => t^2 * (∫ R, ∑ k, dR B k R^2)) (by fun_prop) 0 0 (by simp)).mono_left (nhdsWithin_le_nhds (s := Set.Ioi 0))).eventually_lt_const (mul_pos h a) |>.and self_mem_nhdsWithin).exists
  have sc {F : Space → ℝ} (i : Integrable F) : HI (fun R => F (t • R)) ((t^3)⁻¹ * ∫ R, F R) := ⟨i.comp_smul t0.ne', by simp [Measure.integral_comp_smul, abs_of_pos t0]⟩
  have i : Integrable fun R => ∑ k, dR B k R^2 := integrable_finset_sum _ fun k _ => sqi (((B.contDiff (n := 1)).continuous_fderiv (by simp)).clm_apply continuous_const) (B.hasCompactSupport.fderiv_apply ℝ _)
  refine ⟨fun R => B (t • R), _, _, B.contDiff.comp (contDiff_const_smul t), B.hasCompactSupport.comp_smul t0.ne', sc (sqi B.continuous B.hasCompactSupport), ((sc i).mul (t^2)).cg (fun R => ?_) rfl, by positivity, ?_⟩
  --> R : Space  ⊢ t ^ 2 * ∑ k, dR (↑B) k (t • R) ^ 2 = ∑ k, dR (fun R => ↑B (t • R)) k R ^ 2
  · simp [dR, fderiv_comp_smul, mul_pow, Finset.mul_sum]
  --> ⊢ t ^ 2 * ((t ^ 3)⁻¹ * ∫ (R : Space), ∑ k, dR (↑B) k R ^ 2) < ε * ((t ^ 3)⁻¹ * ∫ (R : Space), ↑B R ^ 2)
  · linarith [mul_lt_mul_of_pos_left ht (show 0 < (t^3)⁻¹ by positivity)]
def sg : V3 := ![-1,1,1]
def sw (y : E) : E := WithLp.toLp 2 fun i => sg i.1 * y i
lemma upper {e} {f : E → ℝ} (c : ContDiff ℝ (⊤ : ℕ∞) f) (s : HasCompactSupport f) (sy : ∀ y, f (sw y) = f y) (H : Qs 1 e f f < 0) : ∃ ψ, particles.IsState ψ ∧ particles.energy ψ < UU*e := by
  have g := gd_cs (c.of_le (by simp)) s
  --> g : Gd f
  have c0 : 0 < cR := by norm_num [cR, UU]
  have N0 := Nb0 f
  --> N0 : 0 ≤ Nb f f
  obtain ⟨ε, e0, he⟩ := exists_pos_mul_lt (neg_pos.2 H) (cR*Nb f f)
  --> ε : ℝ;  e0 : 0 < ε;  he : cR * Nb f f * ε < -Qs 1 e f f
  obtain ⟨η, a, b, ηc, ηs, A, B, a0, ba⟩ := flat e0
  --> η : Space → ℝ;  a b : ℝ;  ηc : ContDiff ℝ (↑⊤) η;  ηs : HasCompactSupport η
  --> A : HI (fun R => η R ^ 2) a;  B : HI (fun R => ∑ k, dR η k R ^ 2) b;  a0 : 0 < a;  ba : b < ε * a
  let ψ (t : ℝ) (x) := t * (η (PP.symm x).2 * f (PP.symm x).1)
  have pc (t) : ContDiff ℝ (⊤ : ℕ∞) (ψ t) := contDiff_const.mul ((ηc.comp PP.symm.contDiff.snd).mul (c.comp PP.symm.contDiff.fst))
  have ps (t) : HasCompactSupport (ψ t) := .intro ((IsCompact.prod s ηs).image PP.continuous) fun x hx => by
    --> t : ℝ;  x : Fin 4 → Space;  hx : x ∉ ⇑PP '' tsupport f ×ˢ tsupport η  ⊢ ψ t x = 0
    contrapose! hx; simp only [ψ, mul_ne_zero_iff] at hx
    --> hx : t ≠ 0 ∧ η (PP.symm x).2 ≠ 0 ∧ f (PP.symm x).1 ≠ 0  ⊢ x ∈ ⇑PP '' tsupport f ×ˢ tsupport η
    exact ⟨PP.symm x, ⟨subset_tsupport _ hx.2.2, subset_tsupport _ hx.2.1⟩, by simp⟩
  have K (t) (t0 : 0 < t) : particles.energy (ψ t) < UU*e*∫ x, ψ t x^2 := by
    obtain ⟨k, k0, -, v⟩ := ener ((pc t).of_le (by simp)) (ps t) e
    --> k : ℝ;  k0 : 0 < k
    --> v : ∫ (x : E × Space), (fun p => qd 1 e (fun y => ψ t (PP (y, p.2))) (fun y => ψ t (PP (y, p.2))) p.1 + cR * ∑ k, dR (fun R => ψ t (PP (p.1, R))) k p.2 ^ 2) x = k * (particles.energy (ψ t) - UU * e * ∫ (x : Fin 4 → Space), ψ t x ^ 2)
    rw [((((hQ 1 e g g).pr A).add (((hN g g).pr B).mul cR)).mul (t^2)).eq fun p => ?_] at v
    --> v : t ^ 2 * (Qs 1 e f f * a + cR * (Nb f f * b)) = …
    · have : Qs 1 e f f * a + cR*(Nb f f*b) < 0 := by linarith [mul_lt_mul_of_pos_right he a0, mul_le_mul_of_nonneg_left ba.le (mul_nonneg c0.le N0)]
      exact sub_neg.1 (neg_of_mul_neg_right (v ▸ mul_neg_of_pos_of_neg (by positivity) this) k0.le)
    --> p : E × Space
    --> ⊢ t ^ 2 * (qd 1 e f f p.1 * η p.2 ^ 2 + cR * (f p.1 * f p.1 * ∑ k, dR η k p.2 ^ 2)) = qd 1 e (fun y => ψ t (PP (y, p.2))) (fun y => ψ t (PP (y, p.2))) p.1 + cR * ∑ k, dR (fun R => ψ t (PP (p.1, R))) k p.2 ^ 2
    have this (k) : dR (fun R => t * (η R * f p.1)) k p.2 = t * (f p.1 * dR η k p.2) := by
      rw [dR, (((ηc.differentiable (by simp) p.2).hasFDerivAt.mul_const _).const_mul t).fderiv]; /-> ⊢ (t • f p.1 • fderiv ℝ η p.2) (EuclideanSpace.single k 1) = t * (f p.1 * dR η k p.2) -/ rfl
    simp only [ψ, PP.symm_apply_apply, qd, this, (((hg1 g.c p.1).cm (η p.2)).cm t).pd, Fintype.sum_prod_type, Fin.sum_univ_three]; ring
  have n : 0 < ∫ x, ψ 1 x^2 := by
    obtain ⟨x, hx⟩ : ∃ x, ψ 1 x ≠ 0 := by
      by_contra! z
      --> z : ∀ (x : Fin 4 → Space), ψ 1 x = 0  ⊢ False
      have := K 1 one_pos
      --> this : particles.energy (ψ 1) < UU * e * ∫ (x : Fin 4 → Space), ψ 1 x ^ 2
      rw [show ψ 1 = fun _ => 0 from funext z] at this
      --> this : (particles.energy fun x => 0) < UU * e * ∫ (x : Fin 4 → Space), (fun x => 0) x ^ 2
      simp [Particles.energy, kinetic] at this
    exact integral_pos_of_integrable_nonneg_nonzero (x := x) ((pc 1).continuous.pow 2) (sqi (pc 1).continuous (ps 1)) (fun _ => sq_nonneg _) (pow_ne_zero _ hx)
  have n1 : ∫ x, ψ (√(∫ x, ψ 1 x^2))⁻¹ x^2 = 1 := by
    have this (t) : ∫ x, ψ t x^2 = t^2 * ∫ x, ψ 1 x^2 := by rw [← integral_const_mul]; congr 1; ext x; simp only [ψ]; /-> x : Fin 4 → Space  ⊢ (t * (η (PP.symm x).2 * f (PP.symm x).1)) ^ 2 = t ^ 2 * (1 * (η (PP.symm x).2 * f (PP.symm x).1)) ^ 2 -/ ring
    rw [this, inv_pow, sq_sqrt n.le, inv_mul_cancel₀ n.ne']
  refine ⟨_, ⟨pc _, ps _, ?_, n1⟩, (K _ (by positivity)).trans_eq (by rw [n1, mul_one])⟩
  --> ⊢ particles.Allowed (ψ (√(∫ (x : Fin 4 → Space), ψ 1 x ^ 2))⁻¹)
  have S (x : Fin 4 → Space) : PP.symm (x ∘ Equiv.swap 1 2) = (sw (PP.symm x).1, (PP.symm x).2) := by
    obtain ⟨p, rfl⟩ := PP.surjective x
    --> p : E × Space  ⊢ PP.symm (PP p ∘ ⇑(Equiv.swap 1 2)) = (sw (PP.symm (PP p)).1, (PP.symm (PP p)).2)
    rw [PP.symm_apply_apply, PP.symm_apply_eq]; ext i k
    --> i : Fin 4;  k : Fin 3  ⊢ ((PP p ∘ ⇑(Equiv.swap 1 2)) i).ofLp k = (PP (sw p.1, p.2) i).ofLp k
    fin_cases i <;> simp [PPa, Equiv.swap_apply_def, sw, sg, YY, Fin.sum_univ_three]
  intro i j ne l x
  --> i j : Fin 4;  ne : i ≠ j;  l : ![0, 1, 1, 2] i = ![0, 1, 1, 2] j;  x : Fin 4 → Space
  --> ⊢ ψ … (x ∘ ⇑(Equiv.swap i j)) = if ![0, 1, 1, 2] i ∈ [1] then ψ (√(∫ (x : Fin 4 → Space), ψ 1 x ^ 2))⁻¹ x else -ψ (√(∫ (x : Fin 4 → Space), ψ 1 x ^ 2))⁻¹ x
  obtain ⟨e1, e2⟩ := (by decide : ∀ i j : Fin 4, i ≠ j → (![0,1,1,2] : Fin 4 → ℕ) i = ![0,1,1,2] j → Equiv.swap i j = Equiv.swap 1 2 ∧ (![0,1,1,2] : Fin 4 → ℕ) i ∈ [1]) i j ne l
  --> e1 : Equiv.swap i j = Equiv.swap 1 2;  e2 : ![0, 1, 1, 2] i ∈ [1]
  rw [if_pos e2, e1]; /-> ⊢ ψ … (x ∘ ⇑(Equiv.swap 1 2)) = … -/ simp only [ψ, S, sy]
lemma final {e u} {f : E → ℝ} (L : ∀ f, Gd f → Ev f → 0 ≤ Qs 1 (e/UU) f f) (c : ContDiff ℝ (⊤ : ℕ∞) f) (g : Gd f) (sy : ∀ y, f (sw y) = f y) (H : Qs 1 (u/UU) f f < 0) : Claim e ∧ ¬ Claim u := by
  obtain ⟨t, ht, t0⟩ := ((((ctQ g 1 (u/UU)).tendsto 0).mono_left (nhdsWithin_le_nhds (s := {0}ᶜ))).eventually_lt_const (u := 0) (by rwa [ct0]) |>.and self_mem_nhdsWithin).exists
  --> t : ℝ;  ht : Qs 1 (u / UU) (ct f t) (ct f t) < 0;  t0 : t ∉ {0}
  obtain ⟨ψ, a, b⟩ := upper (ct_c c t) (ct_s t0) (fun y => by simp only [ct, sy]; simp [ch, n2, sw, sg, Fintype.sum_prod_type, Fin.sum_univ_three]) ht
  --> ψ : (Fin 4 → Space) → ℝ;  a : particles.IsState ψ;  b : particles.energy ψ < UU * (u / UU)
  have l : e ∈ lowerBounds (particles.energy '' {ψ | particles.IsState ψ}) := by
    rintro _ ⟨ψ, h, rfl⟩
    --> a : particles.IsState ψ✝;  b : particles.energy ψ✝ < UU * (u / UU);  h : ψ ∈ {ψ | particles.IsState ψ}
    --> ⊢ e ≤ particles.energy ψ
    have := lower (fun f => parity L) h
    --> this : UU * (e / UU) ≤ particles.energy ψ
    rwa [mul_div_cancel₀ _ UU0.ne'] at this
  rw [mul_div_cancel₀ _ UU0.ne'] at b
  --> b : particles.energy ψ < u
  exact ⟨le_csInf ⟨_, ψ, a, rfl⟩ l, not_le.2 ((csInf_le ⟨_, l⟩ ⟨ψ, a, rfl⟩).trans_lt b)⟩
end S
end

open MeasureTheory Real Filter Topology Matrix
noncomputable section
namespace S
def gA (A : M3) (y : E) := exp (-qf A (co y))
lemma cd_qf (A : M3) {n} : ContDiff ℝ n fun y => qf A (co y) := by
  simp only [qf, dotProduct, mulVec, co_ap]; /-> ⊢ ContDiff ℝ n fun y => ∑ k, ∑ i, y.ofLp (i, k) * ∑ i_1, A i i_1 * y.ofLp (i_1, k) -/ fun_prop
lemma cd_gA (A) {n} : ContDiff ℝ n (gA A) := (cd_qf A).neg.exp
lemma qf_sm (A : M3) (c : ℝ) (y : E) : qf A (co (c • y)) = c^2*qf A (co y) := by
  simp [qf, dotProduct, mulVec, Fin.sum_univ_three]; ring
section
variable {A B : M3}
lemma dec_gA (h : A.PosDef) : Dec (gA A) := by
  obtain ⟨c, c0, H⟩ := (isCompact_sphere (0:E) 1).exists_forall_le' (cd_qf A (n := 0)).continuous.continuousOn (a := 0) fun y hy => by
    --> y : E;  hy : y ∈ Metric.sphere 0 1  ⊢ 0 < qf A (co y)
    have : co y ≠ 0 := fun e => by simp [co.map_eq_zero_iff.1 e] at hy
    obtain ⟨k, hk⟩ := Function.ne_iff.1 this
    --> k : Fin 3;  hk : co y k ≠ 0 k
    exact Finset.sum_pos' (fun k _ => by simpa using h.posSemidef.dotProduct_mulVec_nonneg (co y k)) ⟨k, by simp, by simpa using h.dotProduct_mulVec_pos hk⟩
  --> c : ℝ;  c0 : 0 < c;  H : ∀ b ∈ Metric.sphere 0 1, c ≤ qf A (co b)
  refine ⟨(cd_gA A (n := 0)).continuous, 1, c, c0, fun y => ?_⟩
  --> y : E  ⊢ |gA A y| ≤ 1 * rexp (-c * n2 y)
  rw [gA, abs_exp, one_mul, exp_le_exp, n2_eq]
  --> ⊢ -qf A (co y) ≤ -c * ‖y‖ ^ 2
  by_cases z : y = 0
  --> z : y = 0
  · simp [z, qf]
  --> z : ¬y = 0
  have := H (‖y‖⁻¹ • y) (by simp [norm_smul, z])
  --> this : c ≤ qf A (co (‖y‖⁻¹ • y))
  rw [qf_sm, inv_pow, le_inv_mul_iff₀ (by positivity)] at this
  --> this : ‖y‖ ^ 2 * c ≤ qf A (co y)
  linarith
lemma asym (h : A.PosDef) (a b) : A a b = A b a := congrFun₂ (psym h) b a
lemma hg_gA (h : A.PosDef) (y) : HG (gA A) (fun i => -2*((A i.1 ⬝ᵥ co y i.2)*gA A y)) y := by
  have := ((HG.sum Finset.univ fun k => HG.sum Finset.univ fun a => (HG.co (a,k)).mul (hg_lin (A a) k y)).comp (hasDerivAt_neg' _).exp)
  --> this : HG (fun x => rexp (-∑ j, ∑ j_1, x.ofLp (j_1, j) * A j_1 ⬝ᵥ co x j)) (fun i => rexp (-∑ j, ∑ j_1, y.ofLp (j_1, j) * A j_1 ⬝ᵥ co y j) * -1 * ∑ j, ∑ j_1, ((y.ofLp (j_1, j) * if j = i.2 then A j_1 i.1 else 0) + A j_1 ⬝ᵥ co y j * if (j_1, j) = i then 1 else 0)) y
  refine HG.cg this fun ⟨a,k⟩ => ?_
  --> x✝ : I9;  a k : Fin 3
  --> ⊢ rexp (-∑ j, ∑ j_1, y.ofLp (j_1, j) * A j_1 ⬝ᵥ co y j) * -1 * ∑ j, ∑ j_1, ((y.ofLp (j_1, j) * if j = (a, k).2 then A j_1 (a, k).1 else 0) + A j_1 ⬝ᵥ co y j * if (j_1, j) = (a, k) then 1 else 0) = -2 * (A (a, k).1 ⬝ᵥ co y (a, k).2 * gA A y)
  change gA A y * _ * _ = _
  --> ⊢ gA A y * -1 * … = …
  fin_cases a <;> fin_cases k <;> simp [Fin.sum_univ_three, dotProduct, asym h 1 0, asym h 2 0, asym h 2 1] <;> ring
lemma gd_gA (h : A.PosDef) : Gd (gA A) := gd_mk (cd_gA A) (dec_gA h) (hg_gA h) fun _ => ((dec_gA h).lin _ _).cm _
def rA (e : ℝ) (A : M3) (y : E) := (3*∑ a, A a a - e - 2*∑ a, sn (A a) (co y) + Vp y) * gA A y
def Res (e : ℝ) (g r : E → ℝ) := Gd g ∧ ∀ f, Gd f → HI (fun y => r y * f y) (Qs 1 e g f)
lemma resA (h : A.PosDef) (e) : Res e (gA A) (rA e A) := by
  refine ⟨gd_gA h, fun f hf => ?_⟩
  --> f : E → ℝ;  hf : Gd f  ⊢ HI (fun y => rA e A y * f y) (Qs 1 e (gA A) f)
  have G (i : I9) : Gd fun y => (A i.1 ⬝ᵥ co y i.2)*gA A y := by
    simpa only [dotProduct, Finset.sum_mul, mul_assoc, co_ap] using Gd.sum Finset.univ fun a _ => ((gd_gA h).co (a,i.2)).cm (A i.1 a)
  refine ((hQ 1 e (gd_gA h) hf).add (HI.sum Finset.univ fun i _ => (G i).ibp hf i)).cg (fun y => ?_) (by simp)
  --> y : E
  --> ⊢ qd 1 e (gA A) f y + ∑ i, (A i.1 ⬝ᵥ co y i.2 * gA A y * pd f i y + pd (fun y => A i.1 ⬝ᵥ co y i.2 * gA A y) i y * f y) = rA e A y * f y
  have d (i : I9) := ((hg_lin (A i.1) i.2 y).mul (hg_gA h y)).pd i
  --> d : ∀ (i : I9), pd (fun x => A i.1 ⬝ᵥ co x i.2 * gA A x) i y = A i.1 ⬝ᵥ co y i.2 * (-2 * (A i.1 ⬝ᵥ co y i.2 * gA A y)) + gA A y * if i.2 = i.2 then A i.1 i.1 else 0
  simp only [qd, d, (hg_gA h y).pd, rA]
  --> ⊢ 1 / 2 * ∑ x, -2 * (A x.1 ⬝ᵥ co y x.2 * gA A y) * pd f x y + 1 * (Vp y * (gA A y * f y)) - e * (gA A y * f y) + ∑ x, (A x.1 ⬝ᵥ co y x.2 * gA A y * pd f x y + (A x.1 ⬝ᵥ co y x.2 * (-2 * (A x.1 ⬝ᵥ co y x.2 * gA A y)) + gA A y * if True then A x.1 x.1 else 0) * f y) = (3 * ∑ a, A a a - e - 2 * ∑ a, sn (A a) (co y) + Vp y) * gA A y * f y
  simp [Fintype.sum_prod_type, Fin.sum_univ_three, sn]; ring
lemma Res.sum {e} {s : Finset ℕ} {g r : ℕ → E → ℝ} (c : ℕ → ℝ) (d : ∀ i, ContDiff ℝ 1 (g i)) (h : ∀ i ∈ s, Res e (g i) (r i)) :
    Res e (fun y => ∑ i ∈ s, c i * g i y) fun y => ∑ i ∈ s, c i * r i y := by
  have G := Gd.sum s fun i k => (h i k).1.cm (c i)
  --> G : Gd fun y => ∑ i ∈ s, c i * g i y
  refine ⟨G, fun f hf => (HI.sum s fun i k => ((h i k).2 f hf).mul (c i)).cg (fun y => by simp only [Finset.sum_mul, mul_assoc]) ?_⟩
  --> f : E → ℝ;  hf : Gd f  ⊢ ∑ i ∈ s, c i * Qs 1 e (g i) f = Qs 1 e (fun y => ∑ i ∈ s, c i * g i y) f
  refine ((HI.sum s fun i k => (hQ 1 e (h i k).1 hf).mul (c i)).cg (fun y => ?_) rfl).2.symm.trans (hQ 1 e G hf).2
  --> y : E  ⊢ ∑ i ∈ s, c i * qd 1 e (g i) f y = qd 1 e (fun y => ∑ i ∈ s, c i * g i y) f y
  simp only [qd, (HG.sum s fun i => (hg1 (d i) y).cm (c i)).pd, Fintype.sum_prod_type, Fin.sum_univ_three]
  simp only [Finset.sum_mul, Finset.mul_sum, ← Finset.sum_add_distrib, ← Finset.sum_sub_distrib]
  exact Finset.sum_congr rfl fun _ _ => by ring
def HJ (s : ℝ) (f g : E → ℝ) (v : ℝ) := HI (fun p : E × E => f p.1 * g (p.1 + s • p.2) * exp (-1*n2 p.2)) v
def co2 : (E × E) ≃ₗ[ℝ] (Fin 3 → Fin 3 ⊕ Fin 3 → ℝ) where
  toFun p k := Sum.elim (co p.1 k) (co p.2 k)
  invFun f := (co.symm fun k a => f k (.inl a), co.symm fun k a => f k (.inr a))
  map_add' _ _ := by ext k (a|a) <;> rfl
  map_smul' _ _ := by ext k (a|a) <;> rfl
  left_inv _ := rfl
  right_inv _ := by ext k (a|a) <;> rfl
lemma co2a (p k) : co2 p k = Sum.elim (co p.1 k) (co p.2 k) := rfl
lemma gauJ (hA : A.PosDef) (hB : B.PosDef) (s : ℝ) {M : M3} (hM : M = A+B+s^2 • (A*B)) {u v : V3} (hu : u ≠ 0) (hv : v ≠ 0) (k l) :
    HJ s (fun y => fk k (sn u (co y))*gA A y) (fun y => fk l (sn v (co y))*gA B y)
     (Z9*Z9*pw M.det*(m1 k ((u+s^2 • B *ᵥ u) ⬝ᵥ M⁻¹ *ᵥ u)*m1 l ((v+s^2 • A *ᵥ v) ⬝ᵥ v ᵥ* M⁻¹) + cv k l ((u+s^2 • B *ᵥ u) ⬝ᵥ M⁻¹ *ᵥ u) ((v+s^2 • A *ᵥ v) ⬝ᵥ v ᵥ* M⁻¹) (v ⬝ᵥ M⁻¹ *ᵥ u))) ∧ 0 < (u+s^2 • B *ᵥ u) ⬝ᵥ M⁻¹ *ᵥ u ∧ 0 < (v+s^2 • A *ᵥ v) ⬝ᵥ v ᵥ* M⁻¹ := by
  have : (volume : Measure (E × E)).IsAddHaarMeasure := Measure.prod.instIsAddHaarMeasure _ _
  have h1 : HI (fun p => exp (-qf 1 (co2 p))) (Z9*Z9) := by
    refine HI.cg (f := fun p : E × E => exp (-qf 1 (co p.1))*exp (-qf 1 (co p.2))) ⟨g1.1.mul_prod g1.1, integral_prod_mul (fun y => exp (-qf 1 (co y))) (fun y => exp (-qf 1 (co y)))⟩ (fun p => ?_) (by rw [g1.2])
    --> p : E × E  ⊢ rexp (-qf 1 (co p.1)) * rexp (-qf 1 (co p.2)) = rexp (-qf 1 (co2 p))
    simp [← exp_add, qf, co2a, Finset.sum_add_distrib, add_comm]
  let P := fromBlocks (A+B) (s • B) (s • B) (1+s^2 • B)
  have Q (a b : V3) : Sum.elim a b ⬝ᵥ P *ᵥ Sum.elim a b = a ⬝ᵥ A *ᵥ a + (a+s • b) ⬝ᵥ B *ᵥ (a+s • b) + b ⬝ᵥ b := by
    simp [P, fromBlocks_mulVec, add_mulVec, mulVec_add, smul_mulVec, mulVec_smul]; /-> ⊢ a ⬝ᵥ A *ᵥ a + a ⬝ᵥ B *ᵥ a + s * a ⬝ᵥ B *ᵥ b + (s * b ⬝ᵥ B *ᵥ a + (b ⬝ᵥ b + s ^ 2 * b ⬝ᵥ B *ᵥ b)) = a ⬝ᵥ A *ᵥ a + (a ⬝ᵥ B *ᵥ a + s * b ⬝ᵥ B *ᵥ a + s * (a ⬝ᵥ B *ᵥ b + s * b ⬝ᵥ B *ᵥ b)) + b ⬝ᵥ b -/ ring
  have hP : P.PosDef := by
    refine .of_dotProduct_mulVec_pos (by simp [IsHermitian, P, fromBlocks_transpose, psym hA, psym hB]) fun x hx => ?_
    --> x : Fin 3 ⊕ Fin 3 → ℝ;  hx : x ≠ 0  ⊢ 0 < star x ⬝ᵥ P *ᵥ x
    obtain ⟨a, b, rfl⟩ : ∃ a b, x = Sum.elim a b := ⟨_, _, (Sum.elim_comp_inl_inr x).symm⟩
    --> ⊢ 0 < star (a ⊕ᵥ b) ⬝ᵥ P *ᵥ (a ⊕ᵥ b)
    have p := hA.posSemidef.dotProduct_mulVec_nonneg a
    --> p : 0 ≤ star a ⬝ᵥ A *ᵥ a
    have q := hB.posSemidef.dotProduct_mulVec_nonneg (a+s • b)
    --> q : 0 ≤ star (a + s • b) ⬝ᵥ B *ᵥ (a + s • b)
    rw [star_trivial] at p q ⊢
    --> p : 0 ≤ a ⬝ᵥ A *ᵥ a;  q : 0 ≤ (a + s • b) ⬝ᵥ B *ᵥ (a + s • b)  ⊢ 0 < (a ⊕ᵥ b) ⬝ᵥ P *ᵥ (a ⊕ᵥ b)
    rw [Q]
    --> ⊢ 0 < a ⬝ᵥ A *ᵥ a + (a + s • b) ⬝ᵥ B *ᵥ (a + s • b) + b ⬝ᵥ b
    by_cases z : b = 0
    --> z : b = 0
    · have := hA.dotProduct_mulVec_pos (x := a) fun e => hx (by simp [e, z])
      --> this : 0 < star a ⬝ᵥ A *ᵥ a
      rw [star_trivial] at this
      --> this : 0 < a ⬝ᵥ A *ᵥ a
      rw [show b ⬝ᵥ b = 0 by simp [z]]; /-> ⊢ 0 < a ⬝ᵥ A *ᵥ a + (a + s • b) ⬝ᵥ B *ᵥ (a + s • b) + 0 -/ linarith
    --> z : ¬b = 0
    · have := (PosDef.one (R := ℝ)).dotProduct_mulVec_pos z
      --> this : 0 < star b ⬝ᵥ 1 *ᵥ b
      rw [star_trivial, one_mulVec] at this; /-> this : 0 < b ⬝ᵥ b -/ linarith
  have D : P.det = M.det := by
    have : P * fromBlocks (1+s^2 • B) 0 (-s • B) 1 = fromBlocks M (s • B) 0 (1+s^2 • B) := by
      simp only [P, fromBlocks_multiply, hM]; /-> ⊢ fromBlocks ((A + B) * (1 + s ^ 2 • B) + s • B * -s • B) ((A + B) * 0 + s • B * 1) (s • B * (1 + s ^ 2 • B) + (1 + s ^ 2 • B) * -s • B) (s • B * 0 + (1 + s ^ 2 • B) * 1) = fromBlocks (A + B + s ^ 2 • (A * B)) (s • B) 0 (1 + s ^ 2 • B) -/ congr 1 <;> simp [mul_add, add_mul] <;> module
    have := congrArg det this
    --> this : (P * fromBlocks (1 + s ^ 2 • B) 0 (-s • B) 1).det = (fromBlocks M (s • B) 0 (1 + s ^ 2 • B)).det
    rw [det_mul, det_fromBlocks_zero₁₂, det_fromBlocks_zero₂₁, det_one, mul_one] at this
    --> this : P.det * (1 + s ^ 2 • B).det = det M * (1 + s ^ 2 • B).det
    exact mul_right_cancel₀ (PosDef.one.add_posSemidef (hB.posSemidef.smul (sq_nonneg s))).det_pos.ne' this
  have uP := hP.det_pos.ne'.isUnit
  --> uP : IsUnit P.det
  have uM := D ▸ uP
  --> uM : IsUnit (det M)
  have I {x y} (h : P *ᵥ x = y) : P⁻¹ *ᵥ y = x := by rw [← h, mulVec_mulVec, nonsing_inv_mul _ uP, one_mulVec]
  have eU : M *ᵥ (M⁻¹ *ᵥ u) = u := by rw [mulVec_mulVec, mul_nonsing_inv _ uM, one_mulVec]
  have eV : Mᵀ *ᵥ (v ᵥ* M⁻¹) = v := by rw [mulVec_transpose, vecMul_vecMul, nonsing_inv_mul _ uM, vecMul_one]
  generalize M⁻¹ *ᵥ u = U at *
  --> U : Fin 3 → ℝ;  eU : M *ᵥ U = u
  --> ⊢ HJ s … … (Z9 * Z9 * pw (det M) * (m1 k ((u + s ^ 2 • B *ᵥ u) ⬝ᵥ U) * … + cv k l ((u + s ^ 2 • B *ᵥ u) ⬝ᵥ U) ((v + s ^ 2 • A *ᵥ v) ⬝ᵥ v ᵥ* M⁻¹) (v ⬝ᵥ U))) ∧ 0 < (u + s ^ 2 • B *ᵥ u) ⬝ᵥ U ∧ …
  generalize v ᵥ* M⁻¹ = V at *
  --> V : Fin 3 → ℝ;  eV : Mᵀ *ᵥ V = v
  --> ⊢ HJ s … … (Z9 * Z9 * pw (det M) * (m1 k ((u + s ^ 2 • B *ᵥ u) ⬝ᵥ U) * m1 l ((v + s ^ 2 • A *ᵥ v) ⬝ᵥ V) + cv k l ((u + s ^ 2 • B *ᵥ u) ⬝ᵥ U) ((v + s ^ 2 • A *ᵥ v) ⬝ᵥ V) (v ⬝ᵥ U))) ∧ 0 < (u + s ^ 2 • B *ᵥ u) ⬝ᵥ U ∧ 0 < (v + s ^ 2 • A *ᵥ v) ⬝ᵥ V
  have iU : P⁻¹ *ᵥ Sum.elim u 0 = Sum.elim (U+s^2 • B *ᵥ U) (-s • B *ᵥ U) := I (by
    --> ⊢ P *ᵥ (U + s ^ 2 • B *ᵥ U ⊕ᵥ -s • B *ᵥ U) = u ⊕ᵥ 0
    rw [← eU, hM, fromBlocks_mulVec]; /-> ⊢ (A + B) *ᵥ (U + s ^ 2 • B *ᵥ U ⊕ᵥ -s • B *ᵥ U) ∘ Sum.inl + (s • B) *ᵥ (U + s ^ 2 • B *ᵥ U ⊕ᵥ -s • B *ᵥ U) ∘ Sum.inr ⊕ᵥ ((s • B) *ᵥ (U + s ^ 2 • B *ᵥ U ⊕ᵥ -s • B *ᵥ U) ∘ Sum.inl + (1 + s ^ 2 • B) *ᵥ (U + s ^ 2 • B *ᵥ U ⊕ᵥ -s • B *ᵥ U) ∘ Sum.inr) = (A + B + s ^ 2 • (A * B)) *ᵥ U ⊕ᵥ 0 -/ congr 1 <;> simp only [Sum.elim_comp_inl, Sum.elim_comp_inr, add_mulVec, mulVec_add, smul_mulVec, mulVec_smul, one_mulVec, ← mulVec_mulVec] <;> module)
  have iV : P⁻¹ *ᵥ Sum.elim v (s • v) = Sum.elim V (s • A *ᵥ V) := I (by
    --> ⊢ P *ᵥ (V ⊕ᵥ s • A *ᵥ V) = v ⊕ᵥ s • v
    rw [← eV, hM, fromBlocks_mulVec]; /-> ⊢ (A + B) *ᵥ (V ⊕ᵥ s • A *ᵥ V) ∘ Sum.inl + (s • B) *ᵥ (V ⊕ᵥ s • A *ᵥ V) ∘ Sum.inr ⊕ᵥ ((s • B) *ᵥ (V ⊕ᵥ s • A *ᵥ V) ∘ Sum.inl + (1 + s ^ 2 • B) *ᵥ (V ⊕ᵥ s • A *ᵥ V) ∘ Sum.inr) = (A + B + s ^ 2 • (A * B))ᵀ *ᵥ V ⊕ᵥ s • (A + B + s ^ 2 • (A * B))ᵀ *ᵥ V -/ congr 1 <;> simp only [transpose_add, transpose_smul, transpose_mul, psym hA, psym hB, Sum.elim_comp_inl, Sum.elim_comp_inr, add_mulVec, mulVec_add, smul_mulVec, mulVec_smul, one_mulVec, ← mulVec_mulVec] <;> module)
  have a : Sum.elim u (0:V3) ⬝ᵥ Sum.elim (U+s^2 • B *ᵥ U) (-s • B *ᵥ U) = (u+s^2 • B *ᵥ u) ⬝ᵥ U := by simp [dsym hB u U, dotProduct_comm _ U]
  have b : Sum.elim v (s • v) ⬝ᵥ Sum.elim V (s • A *ᵥ V) = (v+s^2 • A *ᵥ v) ⬝ᵥ V := by simp [dsym hA v V, dotProduct_comm _ V]; /-> ⊢ s * (s * V ⬝ᵥ A *ᵥ v) = s ^ 2 * V ⬝ᵥ A *ᵥ v -/ ring
  have c : Sum.elim v (s • v) ⬝ᵥ Sum.elim (U+s^2 • B *ᵥ U) (-s • B *ᵥ U) = v ⬝ᵥ U := by simp; /-> ⊢ v ⬝ᵥ U + s ^ 2 * v ⬝ᵥ B *ᵥ U + -(s * (s * v ⬝ᵥ B *ᵥ U)) = v ⬝ᵥ U -/ ring
  refine ⟨(gau2 co2 h1 hP (u := Sum.elim u 0) (v := Sum.elim v (s • v)) (fun e => hu (congrArg (· ∘ Sum.inl) e)) (fun e => hv (congrArg (· ∘ Sum.inl) e)) k l).cg (fun p => ?_) ?_, ?_, ?_⟩
  --> p : E × E
  --> ⊢ fk k (sn (u ⊕ᵥ 0) (co2 p)) * (fk l (sn (v ⊕ᵥ s • v) (co2 p)) * rexp (-qf P (co2 p))) = … p.1 * … (p.1 + s • p.2) * rexp (-1 * n2 p.2)
  · have a : qf P (co2 p) = qf A (co p.1) + qf B (co (p.1+s • p.2)) + n2 p.2 := by
      simp only [← qf1, qf, co2a, Q, Finset.sum_add_distrib, one_mulVec]; /-> ⊢ ∑ x, co p.1 x ⬝ᵥ A *ᵥ co p.1 x + ∑ x, (co p.1 x + s • co p.2 x) ⬝ᵥ B *ᵥ (co p.1 x + s • co p.2 x) + ∑ x, co p.2 x ⬝ᵥ co p.2 x = ∑ x, co p.1 x ⬝ᵥ A *ᵥ co p.1 x + ∑ k, co (p.1 + s • p.2) k ⬝ᵥ B *ᵥ co (p.1 + s • p.2) k + ∑ x, co p.2 x ⬝ᵥ co p.2 x -/ rfl
    have b : sn (Sum.elim u 0) (co2 p) = sn u (co p.1) := by simp [sn, co2a]
    have c : sn (Sum.elim v (s • v)) (co2 p) = sn v (co (p.1+s • p.2)) := by simp [sn, co2a]
    simp only [a, b, c, gA, neg_add, exp_add, neg_one_mul]; /-> ⊢ fk k (sn u (co p.1)) * (fk l (sn v (co (p.1 + s • p.2))) * (rexp (-qf A (co p.1)) * rexp (-qf B (co (p.1 + s • p.2))) * rexp (-n2 p.2))) = fk k (sn u (co p.1)) * rexp (-qf A (co p.1)) * (fk l (sn v (co (p.1 + s • p.2))) * rexp (-qf B (co (p.1 + s • p.2)))) * rexp (-n2 p.2) -/ ring
  --> ⊢ Z9 * Z9 * pw P.det * (m1 k ((u ⊕ᵥ 0) ⬝ᵥ P⁻¹ *ᵥ (u ⊕ᵥ 0)) * m1 l ((v ⊕ᵥ s • v) ⬝ᵥ P⁻¹ *ᵥ (v ⊕ᵥ s • v)) + cv k l ((u ⊕ᵥ 0) ⬝ᵥ P⁻¹ *ᵥ (u ⊕ᵥ 0)) ((v ⊕ᵥ s • v) ⬝ᵥ P⁻¹ *ᵥ (v ⊕ᵥ s • v)) ((v ⊕ᵥ s • v) ⬝ᵥ P⁻¹ *ᵥ (u ⊕ᵥ 0))) = Z9 * Z9 * pw (det M) * …
  · rw [iU, iV, D]
    --> ⊢ Z9 * Z9 * pw (det M) * (m1 k ((u ⊕ᵥ 0) ⬝ᵥ (U + s ^ 2 • B *ᵥ U ⊕ᵥ -s • B *ᵥ U)) * m1 l ((v ⊕ᵥ s • v) ⬝ᵥ (V ⊕ᵥ s • A *ᵥ V)) + cv k l ((u ⊕ᵥ 0) ⬝ᵥ (U + s ^ 2 • B *ᵥ U ⊕ᵥ -s • B *ᵥ U)) ((v ⊕ᵥ s • v) ⬝ᵥ (V ⊕ᵥ s • A *ᵥ V)) ((v ⊕ᵥ s • v) ⬝ᵥ (U + s ^ 2 • B *ᵥ U ⊕ᵥ -s • B *ᵥ U))) = …
    rw [a, b, c]
  --> ⊢ 0 < (u + s ^ 2 • B *ᵥ u) ⬝ᵥ U
  · rw [← a, ← iU]; /-> ⊢ 0 < (u ⊕ᵥ 0) ⬝ᵥ P⁻¹ *ᵥ (u ⊕ᵥ 0) -/ exact hP.inv.dotProduct_mulVec_pos fun e => hu (congrArg (· ∘ Sum.inl) e)
  --> ⊢ 0 < (v + s ^ 2 • A *ᵥ v) ⬝ᵥ V
  · rw [← b, ← iV]; /-> ⊢ 0 < (v ⊕ᵥ s • v) ⬝ᵥ P⁻¹ *ᵥ (v ⊕ᵥ s • v) -/ exact hP.inv.dotProduct_mulVec_pos fun e => hv (congrArg (· ∘ Sum.inl) e)
end
lemma HJ.sum {ι κ s} {a : Finset ι} {b : Finset κ} {f : ι → E → ℝ} {g : κ → E → ℝ} {v : ι → κ → ℝ} (c : ι → ℝ) (d : κ → ℝ) (h : ∀ i ∈ a, ∀ j ∈ b, HJ s (f i) (g j) (v i j)) :
    HJ s (fun y => ∑ i ∈ a, c i * f i y) (fun y => ∑ j ∈ b, d j * g j y) (∑ i ∈ a, ∑ j ∈ b, c i * d j * v i j) := by
  refine (HI.sum a fun i k => HI.sum b fun j l => HI.mul (h i k j l) (c i * d j)).cg (fun p => ?_) rfl
  --> p : E × E
  --> ⊢ ∑ i ∈ a, ∑ i_1 ∈ b, c i * d i_1 * (f i p.1 * g i_1 (p.1 + s • p.2) * rexp (-1 * n2 p.2)) = (fun y => ∑ i ∈ a, c i * f i y) p.1 * (fun y => ∑ j ∈ b, d j * g j y) (p.1 + s • p.2) * rexp (-1 * n2 p.2)
  simp only [Finset.sum_mul_sum]; simp only [Finset.sum_mul]
  --> ⊢ … = ∑ x ∈ a, ∑ i ∈ b, c x * f x p.1 * (d i * g i (p.1 + s • p.2)) * rexp (-1 * n2 p.2)
  exact Finset.sum_congr rfl fun _ _ => Finset.sum_congr rfl fun _ _ => by ring
lemma HJ.cg {s f g f' g' v v'} (h : HJ s f g v) (a : ∀ y, f y = f' y) (b : ∀ y, g y = g' y) (c : v = v') : HJ s f' g' v' := by rwa [← funext a, ← funext b, ← c]
lemma swsw (y) : sw (sw y) = y := by ext ⟨a,k⟩; /-> a k : Fin 3  ⊢ (sw (sw y)).ofLp (a, k) = y.ofLp (a, k) -/ fin_cases a <;> simp [sw, sg]
def swI : E ≃ₗᵢ[ℝ] E where
  toFun := sw
  invFun := sw
  map_add' _ _ := by ext; /-> i✝ : I9  ⊢ (sw (x✝¹ + x✝)).ofLp i✝ = (sw x✝¹ + sw x✝).ofLp i✝ -/ simp [sw, mul_add]
  map_smul' _ _ := by ext; /-> i✝ : I9  ⊢ (sw (x✝¹ • x✝)).ofLp i✝ = ((RingHom.id ℝ) x✝¹ • sw x✝).ofLp i✝ -/ simp [sw, mul_left_comm]
  left_inv := swsw
  right_inv := swsw
  norm_map' y := by
    --> ⊢ ‖{ toFun := sw, map_add' := ⋯, map_smul' := ⋯, invFun := sw, left_inv := swsw, right_inv := swsw } y‖ = ‖y‖
    change ‖sw y‖ = _
    --> ⊢ ‖sw y‖ = ‖y‖
    simp [EuclideanSpace.norm_eq, sw, sg, Fintype.sum_prod_type, Fin.sum_univ_three]
lemma HJ.swap {s f g v} (h : HJ s f g v) : HJ s (fun y => f (sw y)) (fun y => g (sw y)) v := by
  have m := swI.measurePreserving.prod swI.measurePreserving
  --> m : MeasurePreserving (Prod.map ⇑swI ⇑swI) (volume.prod volume) (volume.prod volume)
  have e := (swI.toHomeomorph.prodCongr swI.toHomeomorph).measurableEmbedding
  --> e : MeasurableEmbedding ⇑(swI.toHomeomorph.prodCongr swI.toHomeomorph)
  refine HI.cg ⟨m.integrable_comp_of_integrable h.1, m.integral_comp e (fun p : E × E => f p.1 * g (p.1 + s • p.2) * exp (-1*n2 p.2))⟩ (fun p => ?_) h.2
  --> p : E × E
  --> ⊢ ((fun p => f p.1 * g (p.1 + s • p.2) * rexp (-1 * n2 p.2)) ∘ Prod.map ⇑swI ⇑swI) p = (fun y => f (sw y)) p.1 * (fun y => g (sw y)) (p.1 + s • p.2) * rexp (-1 * n2 p.2)
  change _ = f (swI _) * g (swI _) * _
  --> ⊢ … = f (swI p.1) * g (swI (p.1 + s • p.2)) * rexp (-1 * n2 p.2)
  simp [n2_eq]
lemma Vp_sw (y) : Vp (sw y) = Vp y := by
  simp [Vp, Fin.sum_univ_six, rr, sn, dotProduct, Fin.sum_univ_three, ww, wr, qq, sw, sg]; ring
end S
end

open MeasureTheory Real Filter Topology Matrix
noncomputable section
namespace S
open Finset
def ev (b : ℕ → ℕ → ℝ) (d : ℕ) : ℕ → (ℕ → ℝ) → ℝ
  | 0, X => X 0
  | m+1, X => ∑ i ∈ range d, b m i * ev b d m fun j => X (j*d+i)
section
variable {b b' : ℕ → ℕ → ℝ} {d e m : ℕ} {X Y : ℕ → ℝ}
lemma ev_add : ev b d m (fun j => X j + Y j) = ev b d m X + ev b d m Y := by
  induction m generalizing X Y <;> simp [ev, *, mul_add, sum_add_distrib]
lemma ev_mul {c} : ev b d m (fun j => c * X j) = c * ev b d m X := by
  induction m generalizing X with
  --> ⊢ (ev b d 0 fun j => c * X j) = c * ev b d 0 X
  | zero => rfl
  --> h : ∀ {X : ℕ → ℝ}, (ev b d m fun j => c * X j) = c * ev b d m X
  --> ⊢ (ev b d (m + 1) fun j => c * X j) = c * ev b d (m + 1) X
  | succ m h => simp only [ev, h, Finset.mul_sum, mul_left_comm]
lemma ev_mur {c} : ev b d m (fun j => X j * c) = ev b d m X * c := by simp only [mul_comm _ c, ev_mul]
lemma ev_0 : ev b d m (fun _ => 0) = 0 := by simpa using ev_mul (c := 0) (X := 0)
lemma ev_neg : ev b d m (fun j => -X j) = -ev b d m X := by simpa using ev_mul (c := -1) (X := X)
lemma ev_sub : ev b d m (fun j => X j - Y j) = ev b d m X - ev b d m Y := by simp only [sub_eq_add_neg, ev_add, ev_neg]
lemma ev_sum {s : Finset ℕ} {X : ℕ → ℕ → ℝ} : ev b d m (fun j => ∑ i ∈ s, X i j) = ∑ i ∈ s, ev b d m (X i) := by
  induction s using Finset.induction <;> simp [ev_0, ev_add, *]
lemma ev_cg (h : ∀ j < d^m, X j = Y j) : ev b d m X = ev b d m Y := by
  induction m generalizing X Y with
  --> h : ∀ j < d ^ 0, X j = Y j  ⊢ ev b d 0 X = ev b d 0 Y
  | zero => exact h 0 (by simp)
  --> ih : ∀ {X Y : ℕ → ℝ}, (∀ j < d ^ m, X j = Y j) → ev b d m X = ev b d m Y
  --> h : ∀ j < d ^ (m + 1), X j = Y j  ⊢ ev b d (m + 1) X = ev b d (m + 1) Y
  | succ m ih => exact sum_congr rfl fun i hi => congrArg _ (ih fun j hj => h _ (by rw [pow_succ]; /-> i : ℕ;  hi : i ∈ range d;  j : ℕ;  hj : j < d ^ m  ⊢ j * d + i < d ^ m * d -/ nlinarith [mem_range.1 hi]))
lemma ev_sc (c : ℕ → ℝ) (h : ∀ k < m, ∀ i < d, b k i = c k * b' k i) : ev b d m X = (∏ k ∈ range m, c k) * ev b' d m X := by
  induction m generalizing X with
  --> h : ∀ k < 0, ∀ i < d, b k i = c k * b' k i  ⊢ ev b d 0 X = (∏ k ∈ range 0, c k) * ev b' d 0 X
  | zero => simp [ev]
  | succ m ih =>
    --> ih : ∀ {X : ℕ → ℝ}, (∀ k < m, ∀ i < d, b k i = c k * b' k i) → ev b d m X = (∏ k ∈ range m, c k) * ev b' d m X
    --> h : ∀ k < m + 1, ∀ i < d, b k i = c k * b' k i
    --> ⊢ ev b d (m + 1) X = (∏ k ∈ range (m + 1), c k) * ev b' d (m + 1) X
    simp only [ev, prod_range_succ, Finset.mul_sum]
    --> ⊢ (∑ i ∈ range d, b m i * ev b d m fun j => X (j * d + i)) = ∑ i ∈ range d, (∏ k ∈ range m, c k) * c m * (b' m i * ev b' d m fun j => X (j * d + i))
    exact sum_congr rfl fun i hi => by rw [ih fun k hk => h k (by omega), h m (by omega) i (mem_range.1 hi)]; /-> i : ℕ;  hi : i ∈ range d  ⊢ c m * b' m i * ((∏ k ∈ range m, c k) * ev b' d m fun j => X (j * d + i)) = … -/ ring
lemma ev_1 : ev b 1 m (fun _ => 1) = ∏ k ∈ range m, b k 0 := by
  induction m <;> simp [ev, prod_range_succ, mul_comm, *]
lemma dm {i} (h : i ∈ range e) : (∀ j, (j*e+i)%e = i) ∧ ∀ j, (j*e+i)/e = j := by
  have h := mem_range.1 h
  --> h : i < e
  refine ⟨fun j => by simp [Nat.mod_eq_of_lt h], fun j => ?_⟩
  --> j : ℕ
  rw [add_comm, Nat.add_mul_div_right _ _ (by omega), Nat.div_eq_of_lt h, zero_add]
def mm (M : ℕ → ℕ → ℕ → ℝ) (d e : ℕ) : ℕ → (ℕ → ℝ) → ℕ → ℝ
  | 0, X, _ => X 0
  | m+1, X, i => ∑ a ∈ range d, if M m (i%e) a = 0 then 0 else M m (i%e) a * mm M d e m (fun j => X (j*d+a)) (i/e)
lemma ev_mm (M d X) : ev b e m (mm M d e m X) = ev (fun k a => ∑ i ∈ range e, b k i * M k i a) d m X := by
  induction m generalizing X with
  --> ⊢ ev b e 0 (mm M d e 0 X) = ev (fun k a => ∑ i ∈ range e, b k i * M k i a) d 0 X
  | zero => rfl
  | succ m ih =>
    --> ih : ∀ (X : ℕ → ℝ), ev b e m (mm M d e m X) = ev (fun k a => ∑ i ∈ range e, b k i * M k i a) d m X
    --> ⊢ ev b e (m + 1) (mm M d e (m + 1) X) = ev (fun k a => ∑ i ∈ range e, b k i * M k i a) d (m + 1) X
    have z (x y : ℝ) : (if x = 0 then 0 else x*y) = x*y := by split <;> simp [*]
    simp only [ev, mm, z, Finset.sum_mul]
    --> ⊢ (∑ x ∈ range e, b m x * ev b e m fun j => ∑ x_1 ∈ range d, M m ((j * e + x) % e) x_1 * mm M d e m (fun j => X (j * d + x_1)) ((j * e + x) / e)) = ∑ x ∈ range d, ∑ i ∈ range e, b m i * M m i x * ev … d m fun j => X (j * d + x)
    rw [sum_comm]
    --> ⊢ … = ∑ y ∈ range e, ∑ x ∈ range d, b m y * M m y x * …
    exact sum_congr rfl fun i hi => by simp only [dm hi, ev_sum, ev_mul, ih, Finset.mul_sum, mul_assoc]
def cvl (d f e : ℕ) : ℕ → (ℕ → ℕ → ℝ) → ℕ → ℝ
  | 0, W, _ => W 0 0
  | m+1, W, i => ∑ a ∈ range d, if a ≤ i%e ∧ i%e-a < f then cvl d f e m (fun j k => W (j*d+a) (k*f+(i%e-a))) (i/e) else 0
def mo (t : ℕ → ℝ) (k i : ℕ) := t k ^ i
lemma ev_cvl {t} (d f W) (h : d+f ≤ e+1) : ev (mo t) e m (cvl d f e m W) = ev (mo t) d m fun j => ev (mo t) f m (W j) := by
  induction m generalizing W with
  --> ⊢ ev (mo t) e 0 (cvl d f e 0 W) = ev (mo t) d 0 fun j => ev (mo t) f 0 (W j)
  | zero => rfl
  | succ m ih =>
    --> ih : ∀ (W : ℕ → ℕ → ℝ), ev (mo t) e m (cvl d f e m W) = ev (mo t) d m fun j => ev (mo t) f m (W j)
    --> ⊢ ev (mo t) e (m + 1) (cvl d f e (m + 1) W) = ev (mo t) d (m + 1) fun j => ev (mo t) f (m + 1) (W j)
    simp only [ev, cvl, ev_sum, ev_mul, Finset.mul_sum]
    --> ⊢ (∑ x ∈ range e, ∑ i ∈ range d, mo t m x * ev (mo t) e m fun j => if i ≤ (j * e + x) % e ∧ (j * e + x) % e - i < f then cvl d f e m (fun j_1 k => W (j_1 * d + i) (k * f + ((j * e + x) % e - i))) ((j * e + x) / e) else 0) = ∑ x ∈ range d, ∑ i ∈ range f, mo t m x * (mo t m i * ev (mo t) d m fun j => ev (mo t) f m fun j_1 => W (j * d + x) (j_1 * f + i))
    rw [sum_comm]
    --> ⊢ (∑ y ∈ range d, ∑ x ∈ range e, mo t m x * ev (mo t) e m fun j => if y ≤ (j * e + x) % e ∧ (j * e + x) % e - y < f then cvl d f e m (fun j_1 k => W (j_1 * d + y) (k * f + ((j * e + x) % e - y))) ((j * e + x) / e) else 0) = …
    refine sum_congr rfl fun a ha => (sum_of_injOn (fun x => a+x) (fun _ _ _ _ => by simp) (fun x => by simp at *; omega) (fun i hi n => ?_) fun i hi => ?_).symm
    --> a : ℕ;  ha : a ∈ range d;  i : ℕ;  hi : i ∈ range e;  n : i ∉ (fun x => a + x) '' ↑(range f)
    --> ⊢ (mo t m i * ev (mo t) e m fun j => if a ≤ (j * e + i) % e ∧ (j * e + i) % e - a < f then cvl d f e m (fun j_1 k => W (j_1 * d + a) (k * f + ((j * e + i) % e - a))) ((j * e + i) / e) else 0) = 0
    · have : ¬(a ≤ i ∧ i-a < f) := fun k => n ⟨i-a, by simp; /-> k : a ≤ i ∧ i - a < f  ⊢ i - a < f ∧ a + (i - a) = i -/ omega⟩
      simp only [dm hi, this, if_false, ev_0, mul_zero]
    --> a : ℕ;  ha : a ∈ range d;  i : ℕ;  hi : i ∈ range f
    --> ⊢ mo t m a * (mo t m i * ev (mo t) d m fun j => ev (mo t) f m fun j_1 => W (j * d + a) (j_1 * f + i)) = mo t m (a + i) * ev (mo t) e m fun j => if a ≤ (j * e + (a + i)) % e ∧ (j * e + (a + i)) % e - a < f then cvl d f e m (fun j_1 k => W (j_1 * d + a) (k * f + ((j * e + (a + i)) % e - a))) ((j * e + (a + i)) / e) else 0
    · have : a+i ∈ range e := by simp at *; /-> ha : a < d;  hi : i < f  ⊢ a + i < e -/ omega
      simp only [dm this, Nat.add_sub_cancel_left, Nat.le_add_right, mem_range.1 hi, and_self, if_true, ih, mo]; /-> ⊢ t m ^ a * (t m ^ i * …) = t m ^ (a + i) * ev (mo t) d m fun j => ev (mo t) f m fun j_1 => W (j * d + a) (j_1 * f + i) -/ ring
def ds (d : ℕ) : ℕ → ℕ → ℕ
  | 0, _ => 0
  | m+1, i => i%d + ds d m (i/d)
def cv2 (d f e : ℕ) : ℕ → ℕ → (ℕ → ℕ → ℝ) → ℕ → ℝ
  | 0, _, W, _ => W 0 0
  | m+1, n, W, i => ∑ a ∈ range (min d (n+1)), if a ≤ i%e ∧ i%e-a < f then cv2 d f e m (n-a) (fun j k => W (j*d+a) (k*f+(i%e-a))) (i/e) else 0
lemma ev_cv2 {t} (d f n) (W : ℕ → ℕ → ℝ) (h : d+f ≤ e+1) (z : ∀ j < d^m, ds d m j ≤ n ∨ ∀ k, W j k = 0) : ev (mo t) e m (cv2 d f e m n W) = ev (mo t) d m fun j => ev (mo t) f m (W j) := by
  rw [← ev_cvl d f W h]
  --> ⊢ ev (mo t) e m (cv2 d f e m n W) = ev (mo t) e m (cvl d f e m W)
  congr 1
  --> ⊢ cv2 d f e m n W = cvl d f e m W
  induction m generalizing n W with
  --> z : ∀ j < d ^ 0, ds d 0 j ≤ n ∨ ∀ (k : ℕ), W j k = 0  ⊢ cv2 d f e 0 n W = cvl d f e 0 W
  | zero => rfl
  | succ m ih =>
    --> ih : ∀ (n : ℕ) (W : ℕ → ℕ → ℝ), (∀ j < d ^ m, ds d m j ≤ n ∨ ∀ (k : ℕ), W j k = 0) → cv2 d f e m n W = cvl d f e m W
    --> z : ∀ j < d ^ (m + 1), ds d (m + 1) j ≤ n ∨ ∀ (k : ℕ), W j k = 0
    --> ⊢ cv2 d f e (m + 1) n W = cvl d f e (m + 1) W
    funext i
    --> i : ℕ  ⊢ cv2 d f e (m + 1) n W i = cvl d f e (m + 1) W i
    have y (a) (ha : a ∈ range d) (j) (hj : j < d^m) : a + ds d m j ≤ n ∨ ∀ k, W (j*d+a) k = 0 := by
      simpa only [ds, dm ha] using z (j*d+a) (by rw [pow_succ]; /-> ⊢ j * d + a < d ^ m * d -/ nlinarith [mem_range.1 ha])
    rw [cv2, cvl]
    --> ⊢ (∑ a ∈ range (min d (n + 1)), if a ≤ i % e ∧ i % e - a < f then cv2 d f e m (n - a) (fun j k => W (j * d + a) (k * f + (i % e - a))) (i / e) else 0) = ∑ a ∈ range d, if a ≤ i % e ∧ i % e - a < f then cvl d f e m (fun j k => W (j * d + a) (k * f + (i % e - a))) (i / e) else 0
    refine sum_subset_zero_on_sdiff (range_mono (min_le_left _ _)) (fun a ha => ?_) fun a ha => ?_
    --> a : ℕ;  ha : a ∈ range d \ range (min d (n + 1))  ⊢ (if a ≤ i % e ∧ i % e - a < f then … else 0) = 0
    · simp only [Finset.mem_sdiff, Finset.mem_range] at ha
      --> ha : a < d ∧ ¬a < min d (n + 1)
      have u (m : ℕ) : ∀ (W : ℕ → ℕ → ℝ) i, (∀ j < d^m, ∀ k, W j k = 0) → cvl d f e m W i = 0 := by
        induction m with
        --> ih : ∀ (n : ℕ) (W : ℕ → ℕ → ℝ), (∀ j < d ^ m, ds d m j ≤ n ∨ ∀ (k : ℕ), W j k = 0) → cv2 d f e m n W = cvl d f e m W
        --> z : ∀ j < d ^ (m + 1), ds d (m + 1) j ≤ n ∨ ∀ (k : ℕ), W j k = 0
        --> y : ∀ a ∈ range d, ∀ j < d ^ m, a + ds d m j ≤ n ∨ ∀ (k : ℕ), W (j * d + a) k = 0
        --> ⊢ ∀ (W : ℕ → ℕ → ℝ) (i : ℕ), (∀ j < d ^ 0, ∀ (k : ℕ), W j k = 0) → cvl d f e 0 W i = 0
        | zero => exact fun W _ h => h 0 (by simp) 0
        --> ih : ∀ (W : ℕ → ℕ → ℝ) (i : ℕ), (∀ j < d ^ m, ∀ (k : ℕ), W j k = 0) → cvl d f e m W i = 0
        --> ⊢ ∀ (W : ℕ → ℕ → ℝ) (i : ℕ), (∀ j < d ^ (m + 1), ∀ (k : ℕ), W j k = 0) → cvl d f e (m + 1) W i = 0
        | succ m ih => exact fun W i h => sum_eq_zero fun a ha => by rw [ih _ _ fun j hj k => h _ (by rw [pow_succ]; nlinarith only [hj, mem_range.1 ha]) _, ite_self]
      rw [u m _ _ fun j hj k => (y a (mem_range.2 ha.1) j hj).resolve_left (by omega) _, ite_self]
    --> a : ℕ;  ha : a ∈ range (min d (n + 1))  ⊢ (if a ≤ i % e ∧ i % e - a < f then … else 0) = …
    · rw [ih _ _ fun j hj => (y a (range_mono (min_le_left _ _) ha) j hj).imp (by omega) fun h _ => h _]
section
variable (S : ℕ → ℕ) (D par : ℕ → ℕ → ℕ) (M : ℕ → ℕ → ℕ → ℕ → ℝ) (n : ℕ)
def stp (m r : ℕ) (X : ℕ → ℕ → ℝ) (s j : ℕ) : ℝ := if j < D m s^m then ∑ u ∈ range (S (m+1)), ∑ i ∈ range (if par m u = s then D (m+1) u else 0), M m u r i * X u (j*D (m+1) u+i) else 0
def vio : ℕ → (ℕ → ℕ → ℝ) → ℕ
  | 0, X => if 0 ≤ ∑ s ∈ range (S 0), X s 0 then 0 else 1
  | m+1, X => ∑ r ∈ range n, vio m (stp S D par M m r X)
lemma vio_pos (B : ℕ → ℕ → ℕ → ℕ → ℝ) (m)
    (h : ∀ k < m, ∀ u < S (k+1), par k u < S k ∧ D k (par k u) = D (k+1) u ∧ ∀ l < k, B k (par k u) l = B (k+1) u l)
    (p : ∀ k < m, ∃ β : ℕ → ℝ, (∀ r, 0 ≤ β r) ∧ ∀ u < S (k+1), ∀ i < D (k+1) u, B (k+1) u k i = ∑ r ∈ range n, β r * M k u r i)
    (X) (v : vio S D par M n m X = 0) : 0 ≤ ∑ s ∈ range (S m), ev (B m s) (D m s) m (X s) := by
  induction m generalizing X with
  --> h : ∀ k < 0, ∀ u < S (k + 1), par k u < S k ∧ D k (par k u) = D (k + 1) u ∧ ∀ l < k, B k (par k u) l = B (k + 1) u l
  --> p : ∀ k < 0, ∃ β, (∀ (r : ℕ), 0 ≤ β r) ∧ ∀ u < S (k + 1), ∀ i < D (k + 1) u, B (k + 1) u k i = ∑ r ∈ range n, β r * M k u r i
  --> v : vio S D par M n 0 X = 0  ⊢ 0 ≤ ∑ s ∈ range (S 0), ev (B 0 s) (D 0 s) 0 (X s)
  | zero => simpa [vio, ev] using v
  | succ m ih =>
    --> ih : (∀ k < m, ∀ u < S (k + 1), par k u < S k ∧ D k (par k u) = D (k + 1) u ∧ ∀ l < k, B k (par k u) l = B (k + 1) u l) → (∀ k < m, ∃ β, (∀ (r : ℕ), 0 ≤ β r) ∧ ∀ u < S (k + 1), ∀ i < D (k + 1) u, B (k + 1) u k i = ∑ r ∈ range n, β r * M k u r i) → ∀ (X : ℕ → ℕ → ℝ), vio S D par M n m X = 0 → 0 ≤ ∑ s ∈ range (S m), ev (B m s) (D m s) m (X s)
    --> h : ∀ k < m + 1, …;  p : ∀ k < m + 1, …;  v : vio S D par M n (m + 1) X = 0
    --> ⊢ 0 ≤ ∑ s ∈ range (S (m + 1)), ev (B (m + 1) s) (D (m + 1) s) (m + 1) (X s)
    obtain ⟨β, b0, hb⟩ := p m (by omega)
    --> β : ℕ → ℝ;  b0 : ∀ (r : ℕ), 0 ≤ β r
    --> hb : ∀ u < S (m + 1), ∀ i < D (m + 1) u, B (m + 1) u m i = ∑ r ∈ range n, β r * M m u r i
    have this (r) (hr : r ∈ range n) := mul_nonneg (b0 r) (ih (fun k _ => h k (by omega)) (fun k _ => p k (by omega)) _ (sum_eq_zero_iff.1 v r hr))
    --> this : ∀ r ∈ range n, 0 ≤ β r * ∑ s ∈ range (S m), ev (B m s) (D m s) m (stp S D par M m r X s)
    refine (sum_nonneg this).trans_eq ?_
    --> ⊢ ∑ i ∈ range n, β i * ∑ s ∈ range (S m), ev (B m s) (D m s) m (stp S D par M m i X s) = …
    have e (r s) : ev (B m s) (D m s) m (stp S D par M m r X s) = _ := ev_cg fun j hj => if_pos hj
    --> e : ∀ (r s : ℕ), ev (B m s) (D m s) m (stp S D par M m r X s) = ev (B m s) (D m s) m fun j => ∑ u ∈ range (S (m + 1)), ∑ i ∈ range (if par m u = s then D (m + 1) u else 0), M m u r i * X u (j * D (m + 1) u + i)
    simp only [e, ev_sum, ev_mul, Finset.mul_sum]
    --> ⊢ ∑ x ∈ range n, ∑ x_1 ∈ range (S m), ∑ x_2 ∈ range (S (m + 1)), ∑ i ∈ range (if par m x_2 = x_1 then D (m + 1) x_2 else 0), β x * (M m x_2 x i * ev (B m x_1) (D m x_1) m fun j => X x_2 (j * D (m + 1) x_2 + i)) = …
    rw [sum_congr rfl fun _ _ => sum_comm, sum_comm]
    --> ⊢ ∑ y ∈ range (S (m + 1)), ∑ x ∈ range n, ∑ x_1 ∈ range (S m), ∑ i ∈ range (if par m y = x_1 then D (m + 1) y else 0), β x * (M m y x i * ev (B m x_1) (D m x_1) m fun j => X y (j * D (m + 1) y + i)) = …
    refine sum_congr rfl fun u hu => ?_
    --> u : ℕ;  hu : u ∈ range (S (m + 1))
    --> ⊢ ∑ x ∈ range n, ∑ x_1 ∈ range (S m), ∑ i ∈ range (if par m u = x_1 then D (m + 1) u else 0), β x * (M m u x i * ev (B m x_1) (D m x_1) m fun j => X u (j * D (m + 1) u + i)) = ev (B (m + 1) u) (D (m + 1) u) (m + 1) (X u)
    obtain ⟨h1, h2, h3⟩ := h m (by omega) u (mem_range.1 hu)
    --> h1 : par m u < S m;  h2 : D m (par m u) = D (m + 1) u;  h3 : ∀ l < m, B m (par m u) l = B (m + 1) u l
    rw [sum_comm, sum_eq_single_of_mem _ (mem_range.2 h1) (fun s _ k => by simp [k.symm]), if_pos rfl, sum_comm, ev]
    --> ⊢ ∑ y ∈ range (D (m + 1) u), ∑ x ∈ range n, β x * (M m u x y * ev (B m (par m u)) (D m (par m u)) m fun j => X u (j * D (m + 1) u + y)) = ∑ i ∈ range (D (m + 1) u), B (m + 1) u m i * ev (B (m + 1) u) (D (m + 1) u) m fun j => X u (j * D (m + 1) u + i)
    refine sum_congr rfl fun i hi => ?_
    --> i : ℕ;  hi : i ∈ range (D (m + 1) u)
    --> ⊢ ∑ x ∈ range n, β x * (M m u x i * ev (B m (par m u)) (D m (par m u)) m fun j => X u (j * D (m + 1) u + i)) = …
    rw [hb u (mem_range.1 hu) i (mem_range.1 hi), h2, ev_sc (b' := B (m+1) u) (fun _ => 1) fun l hl _ _ => by rw [h3 l hl, one_mul]]
    --> ⊢ ∑ x ∈ range n, β x * (M m u x i * ((∏ k ∈ range m, 1) * …)) = (∑ r ∈ range n, β r * M m u r i) * ev (B (m + 1) u) (D (m + 1) u) m fun j => X u (j * D (m + 1) u + i)
    simp [Finset.sum_mul, mul_assoc]
end
lemma hg_ev {B : ℕ → ℕ → ℝ → ℝ} {t : ℕ → E → ℝ} {g : ℕ → I9 → ℝ} {y} (ht : ∀ k, HG (t k) (g k) y)
    (h : ∀ k < m, ∀ i, HasDerivAt (B k i) (b' k i) (t k y)) (d X) :
    HG (fun y => ev (fun k i => B k i (t k y)) d m X) (fun i => ∑ k ∈ range m, ev (fun l j => if l = k then b' l j else B l j (t l y)) d m X * g k i) y := by
  induction m generalizing X with
  --> h : ∀ k < 0, ∀ (i : ℕ), HasDerivAt (B k i) (b' k i) (t k y)
  --> ⊢ HG (fun y => ev (fun k i => B k i (t k y)) d 0 X) (fun i => ∑ k ∈ range 0, ev … d 0 X * g k i) y
  | zero => exact HG.const _
  | succ m ih =>
    --> ih : (∀ k < m, ∀ (i : ℕ), HasDerivAt (B k i) (b' k i) (t k y)) → ∀ (X : ℕ → ℝ), HG (fun y => ev (fun k i => B k i (t k y)) d m X) (fun i => ∑ k ∈ range m, ev (fun l j => if l = k then b' l j else B l j (t l y)) d m X * g k i) y
    --> h : ∀ k < m + 1, ∀ (i : ℕ), HasDerivAt (B k i) (b' k i) (t k y)
    --> ⊢ HG (fun y => ev (fun k i => B k i (t k y)) d (m + 1) X) (fun i => ∑ k ∈ range (m + 1), ev … d (m + 1) X * g k i) y
    refine (HG.sum (range d) fun i => ((ht m).comp (h m (by omega) i)).mul (ih (fun k _ => h k (by omega)) fun j => X (j*d+i))).cg fun i => ?_
    --> i : I9
    --> ⊢ ∑ j ∈ range d, (B m j (t m y) * ∑ k ∈ range m, (ev … d m fun j_1 => X (j_1 * d + j)) * g k i + (ev (fun k i => B k i (t k y)) d m fun j_1 => X (j_1 * d + j)) * (b' m j * g m i)) = ∑ k ∈ range (m + 1), ev (fun l j => if l = k then b' l j else B l j (t l y)) d (m + 1) X * g k i
    have e (X) : ev (fun l j => if l = m then b' l j else B l j (t l y)) d m X = _ := ev_sc (b' := fun l j => B l j (t l y)) (fun _ => 1) fun k hk _ _ => by simp [hk.ne]
    --> e : ∀ (X : ℕ → ℝ), ev (fun l j => if l = m then b' l j else B l j (t l y)) d m X = (∏ k ∈ range m, 1) * ev (fun l j => B l j (t l y)) d m X
    simp only [sum_range_succ, sum_add_distrib, ev, Finset.mul_sum, Finset.sum_mul, e]
    rw [sum_comm]
    congr 1
    --> ⊢ ∑ y_1 ∈ range m, ∑ x ∈ range d, B m x (t m y) * ((ev (fun l j => if l = y_1 then b' l j else B l j (t l y)) d m fun j => X (j * d + x)) * g y_1 i) = ∑ x ∈ range m, ∑ i_1 ∈ range d, ((if m = x then b' m i_1 else B m i_1 (t m y)) * ev (fun l j => if l = x then b' l j else B l j (t l y)) d m fun j => X (j * d + i_1)) * g x i
    · exact sum_congr rfl fun k hk => by simp [(mem_range.1 hk).ne', mul_assoc]
    --> ⊢ ∑ x ∈ range d, (ev (fun k i => B k i (t k y)) d m fun j => X (j * d + x)) * (b' m x * g m i) = ∑ x ∈ range d, (if True then b' m x else B m x (t m y)) * ((∏ k ∈ range m, 1) * ev (fun k i => B k i (t k y)) d m fun j => X (j * d + x)) * g m i
    · exact sum_congr rfl fun k hk => by simp; /-> k : ℕ;  hk : k ∈ range d  ⊢ (ev (fun k i => B k i (t k y)) d m fun j => X (j * d + k)) * (b' m k * g m i) = (b' m k * ev (fun k i => B k i (t k y)) d m fun j => X (j * d + k)) * g m i -/ ring
def Rp (β : ℕ → ℝ) (n : ℕ) (v : ℝ) (f : ℕ → ℝ) := v = ∑ r ∈ range n, β r * f r
def pl (l : ℕ) (p : ℕ → ℝ) (t : ℝ) := ∑ j ∈ range l, p j * t^j
lemma rp_pl {β n l p t v} {i : ℕ} {f : ℕ → ℕ → ℝ} (h : ∀ a < l, Rp β n (t^(i+a)*v) (f a)) : Rp β n (t^i*(pl l p t*v)) fun r => ∑ a ∈ range l, p a * f a r := by
  simp only [Rp, pl, Finset.sum_mul, Finset.mul_sum] at *
  --> h : ∀ a < l, t ^ (i + a) * v = ∑ r ∈ range n, β r * f a r
  --> ⊢ ∑ i_1 ∈ range l, t ^ i * (p i_1 * t ^ i_1 * v) = ∑ x ∈ range n, ∑ i ∈ range l, β x * (p i * f i x)
  rw [sum_comm]
  --> ⊢ ∑ i_1 ∈ range l, t ^ i * (p i_1 * t ^ i_1 * v) = ∑ y ∈ range l, ∑ x ∈ range n, β x * (p y * f y x)
  refine sum_congr rfl fun a ha => ?_
  --> a : ℕ;  ha : a ∈ range l  ⊢ t ^ i * (p a * t ^ a * v) = ∑ x ∈ range n, β x * (p a * f a x)
  simp only [mul_left_comm (β _), ← Finset.mul_sum, ← h a (mem_range.1 ha)]; /-> ⊢ t ^ i * (p a * t ^ a * v) = p a * (t ^ (i + a) * v) -/ ring
lemma rp_in {c t : ℝ} (hc : 0 < c) (h0 : 0 ≤ t) (h : t ≤ c) (d) : ∃ β : ℕ → ℝ, (∀ r, 0 ≤ β r) ∧ ∀ i < d+1, Rp β (d+1) (t^i*1) fun r => if i ≤ r then c^i*((d-i).choose (r-i)) else 0 := by
  have : 0 ≤ 1-t/c := sub_nonneg.2 ((div_le_one hc).2 h)
  refine ⟨fun r => (t/c)^r*(1-t/c)^(d-r), fun r => by positivity, fun i hi => ?_⟩
  --> i : ℕ;  hi : i < d + 1  ⊢ Rp (fun r => (t / c) ^ r * (1 - t / c) ^ (d - r)) (d + 1) (t ^ i * 1) …
  rw [Rp, show d+1 = i+(d-i+1) by omega, sum_range_add, sum_eq_zero fun r hr => by simp [(mem_range.1 hr).not_ge]]
  --> ⊢ t ^ i * 1 = 0 + ∑ x ∈ range (d - i + 1), (t / c) ^ (i + x) * (1 - t / c) ^ (d - (i + x)) * if i ≤ i + x then c ^ i * ↑((d - i).choose (i + x - i)) else 0
  rw [show t^i*1 = (t/c)^i*c^i*(t/c+(1-t/c))^(d-i) by simp [← mul_pow, hc.ne'], add_pow, Finset.mul_sum, zero_add]
  --> ⊢ ∑ i_1 ∈ range (d - i + 1), (t / c) ^ i * c ^ i * ((t / c) ^ i_1 * (1 - t / c) ^ (d - i - i_1) * ↑((d - i).choose i_1)) = …
  exact sum_congr rfl fun r _ => by simp [Nat.sub_sub, pow_add]; /-> r : ℕ;  x✝ : r ∈ range (d - i + 1)  ⊢ (t / c) ^ i * c ^ i * ((t / c) ^ r * (1 - t / c) ^ (d - (i + r)) * ↑((d - i).choose r)) = (t / c) ^ i * (t / c) ^ r * (1 - t / c) ^ (d - (i + r)) * (c ^ i * ↑((d - i).choose r)) -/ ring
lemma rp_out {c t : ℝ} (h : c ≤ t) (n) : ∃ β : ℕ → ℝ, (∀ r, 0 ≤ β r) ∧ ∀ i < n, Rp β n (t^i*1) fun r => c^(i-r)*(i.choose r) := by
  refine ⟨fun r => (t-c)^r, fun r => pow_nonneg (by linarith) _, fun i hi => ?_⟩
  --> i : ℕ;  hi : i < n  ⊢ Rp (fun r => (t - c) ^ r) n (t ^ i * 1) fun r => c ^ (i - r) * ↑(i.choose r)
  rw [Rp, show t^i*1 = (t-c+c)^i by simp, add_pow]
  --> ⊢ ∑ m ∈ range (i + 1), (t - c) ^ m * c ^ (i - m) * ↑(i.choose m) = ∑ r ∈ range n, (t - c) ^ r * (c ^ (i - r) * ↑(i.choose r))
  simp only [mul_assoc]
  --> ⊢ ∑ x ∈ range (i + 1), (t - c) ^ x * (c ^ (i - x) * ↑(i.choose x)) = …
  exact sum_subset (range_mono hi) fun r _ hr => by simp [Nat.choose_eq_zero_of_lt (show i < r by simpa using hr)]
end
end S
end

open MeasureTheory Real Filter Topology Matrix
noncomputable section
namespace S
open Finset Numerics
def rv (c : ℕ) (t : ℕ → ℝ) (p : ℕ) : ℝ := if p = 6 then 1 else ∑ k ∈ range 6, c7 p (var c k) * t k
def Kv (r : ℕ → ℝ) (b : ℕ) := (r (ko b 4)*r (ko b 5)+r (ko b 6)*r (ko b 7)-r (ko b 8)*r (ko b 9))*(r (ko b 0)*r (ko b 1)*(r (ko b 2)*r (ko b 3)))
def bf (v j : ℕ) (t : ℝ) := t^j/(al v*t+1)^3
def bd (v j : ℕ) (t : ℝ) := (j*t^(j-1)+(j-3)*al v*t^j)/(al v*t+1)^4
def ph (c : ℕ) (t : ℕ → ℝ) (p k : ℕ) := ev (fun l j => if l = k then bd (var c l) j (t l) else bf (var c l) j (t l)) 4 6 (f6 c p)
def ZZ (c : ℕ) (t : ℕ → ℝ) := ∏ k ∈ range 6, (al (var c k)*t k+1)
lemma var7 {c k} (h : k < 6) : var c k < 7 := by unfold var; /-> ⊢ (if k < 4 ∨ c = 1 then k else k + 1) < 7 -/ split <;> omega
section
variable {c : ℕ} {t : ℕ → ℝ}
lemma eT1 (k) : ev (mo t) 2 6 (T1 k) = if k < 6 then t k else 1 := by
  refine (ev_mm (mR k) 1 (fun _ => 1)).trans ?_
  --> ⊢ (ev (fun k_1 a => ∑ i ∈ range 2, mo t k_1 i * mR k k_1 i a) 1 6 fun x => 1) = if k < 6 then t k else 1
  rw [ev_1, prod_congr rfl (g := fun l => if l = k then t l else 1) fun l _ => by by_cases h : l = k <;> simp [mR, h, mo]]
  --> ⊢ (∏ l ∈ range 6, if l = k then t l else 1) = if k < 6 then t k else 1
  simp
lemma eR1 (p) : ev (mo t) 2 6 (R1 c p) = rv c t p := by
  unfold R1 rv; split
  --> h✝ : p = 6  ⊢ (ev (mo t) 2 6 fun i => T1 6 i) = 1
  · exact eT1 6
  --> h✝ : ¬p = 6
  --> ⊢ (ev (mo t) 2 6 fun i => ∑ k ∈ range 6, ↑(c7 p (var c k)) * T1 k i) = ∑ k ∈ range 6, ↑(c7 p (var c k)) * t k
  · simp only [ev_sum, ev_mul, eT1]; /-> ⊢ (∑ x ∈ range 6, ↑(c7 p (var c x)) * if x < 6 then t x else 1) = ∑ k ∈ range 6, ↑(c7 p (var c k)) * t k -/ exact sum_congr rfl fun k h => by simp [mem_range.1 h]
lemma eR2 (p q) : ev (mo t) 3 6 (R2 c p q) = rv c t p * rv c t q :=
  (ev_cvl 2 2 (fun j k => R1 c p j * R1 c q k) le_rfl).trans (by simp only [ev_mul, ev_mur, eR1])
lemma eR4 (b) : ev (mo t) 5 6 (R4 c b) = rv c t (ko b 0) * rv c t (ko b 1) * (rv c t (ko b 2) * rv c t (ko b 3)) :=
  (ev_cvl 3 3 (fun j k => R2 c (ko b 0) (ko b 1) j * R2 c (ko b 2) (ko b 3) k) le_rfl).trans (by simp only [ev_mul, ev_mur, eR2])
lemma eZ : ev (mo t) 5 6 (Z4 c) = ZZ c t^4 := by
  refine (ev_mm (mZ c) 1 (fun _ => 1)).trans ?_
  --> ⊢ (ev (fun k a => ∑ i ∈ range 5, mo t k i * mZ c k i a) 1 6 fun x => 1) = ZZ c t ^ 4
  rw [ev_1, ZZ, ← Finset.prod_pow]
  --> ⊢ ∏ k ∈ range 6, ∑ i ∈ range 5, mo t k i * mZ c k i 0 = ∏ x ∈ range 6, (al (var c x) * t x + 1) ^ 4
  exact prod_congr rfl fun k _ => by simp [sum_range_succ, mZ, mo, Nat.choose]; /-> k : ℕ;  x✝ : k ∈ range 6  ⊢ 1 + t k * (4 * al (var c k)) + t k ^ 2 * (6 * al (var c k) ^ 2) + t k ^ 3 * (4 * al (var c k) ^ 3) + t k ^ 4 * al (var c k) ^ 4 = (al (var c k) * t k + 1) ^ 4 -/ ring
lemma eK (F : Facts) (hc : c < 2) (b) (hb : b < 43) : ev (mo t) 5 6 (K5 c b) = Kv (rv c t) b := by
  have a : ev (mo t) 7 6 (K7 c b) = _ := ev_cv2 3 5 2 (fun j k => RQ c b j * R4 c b k) le_rfl fun j hj => (F.2.2.2.2.2.2.2.2.2.2.2.2.2.2.2.1 c hc b hb j hj).imp id fun h _ => by simp [h]
  --> a : ev (mo t) 7 6 (K7 c b) = ev (mo t) 3 6 fun j => ev (mo t) 5 6 fun k => RQ c b j * R4 c b k
  have u : ev (mo t) 7 6 (KU c b) = _ := ev_mm mU 5 (K5 c b)
  --> u : ev (mo t) 7 6 (KU c b) = ev (fun k a => ∑ i ∈ range 7, mo t k i * mU k i a) 5 6 (K5 c b)
  simp only [ev_mul, ev_mur, eR4, RQ, ev_add, ev_sub, eR2] at a
  --> a : ev (mo t) 7 6 (K7 c b) = (rv c t (ko b 4) * rv c t (ko b 5) + rv c t (ko b 6) * rv c t (ko b 7) - rv c t (ko b 8) * rv c t (ko b 9)) * (rv c t (ko b 0) * rv c t (ko b 1) * (rv c t (ko b 2) * rv c t (ko b 3)))
  rw [ev_cg (d := 7) (m := 6) (F.1 c hc b hb), u, ev_sc (b' := mo t) (fun _ => 1) fun k _ i h => by simp [mU]; omega] at a
  --> a : (∏ k ∈ range 6, 1) * ev (mo t) 5 6 (K5 c b) = …
  simpa [Kv] using a
lemma zp (F : Facts) {v} {x : ℝ} (h : v < 7) (k : 0 ≤ x) : 0 < al v*x+1 := by have := (F.2.2.2.1 v h).1; /-> this : 0 < al v -/ positivity
lemma eF (z : ∀ k < 6, 0 < al (var c k)*t k+1) (p) : ev (mo t) 4 6 (f6 c p) = ZZ c t^3 * ph c t p 6 := by
  rw [ZZ, ← Finset.prod_pow]
  --> ⊢ ev (mo t) 4 6 (f6 c p) = (∏ x ∈ range 6, (al (var c x) * t x + 1) ^ 3) * ph c t p 6
  exact ev_sc _ fun k h i _ => by have := z k h; simp only [h.ne, if_false, bf, mo]; /-> k : ℕ;  h : k < 6;  i : ℕ;  x✝ : i < 4;  this : 0 < al (var c k) * t k + 1  ⊢ t k ^ i = (al (var c k) * t k + 1) ^ 3 * (t k ^ i / (al (var c k) * t k + 1) ^ 3) -/ field_simp
lemma eFe (z : ∀ k < 6, 0 < al (var c k)*t k+1) (k p) : ev (mo t) 5 6 (fun i => fe c i k p) = ZZ c t^4 * ph c t p k := by
  refine (ev_mm (mF c k) 4 (f6 c p)).trans ?_
  --> ⊢ ev (fun k_1 a => ∑ i ∈ range 5, mo t k_1 i * mF c k k_1 i a) 4 6 (f6 c p) = ZZ c t ^ 4 * ph c t p k
  rw [ZZ, ← Finset.prod_pow]
  --> ⊢ … = (∏ x ∈ range 6, (al (var c x) * t x + 1) ^ 4) * ph c t p k
  refine ev_sc _ fun l h i hi => ?_
  --> l : ℕ;  h : l < 6;  i : ℕ;  hi : i < 4
  --> ⊢ ∑ i_1 ∈ range 5, mo t l i_1 * mF c k l i_1 i = (al (var c l) * t l + 1) ^ 4 * if l = k then bd (var c l) i (t l) else bf (var c l) i (t l)
  have := z l h
  --> this : 0 < al (var c l) * t l + 1
  unfold mF
  --> ⊢ (∑ i_1 ∈ range 5, mo t l i_1 * if l = k then (if i_1 = i - 1 then ↑i else 0) + if i_1 = i then (↑i - 3) * al (var c l) else 0 else (if i_1 = i then 1 else 0) + if i_1 = i + 1 then al (var c l) else 0) = …
  split <;> simp only [mul_add, sum_add_distrib, mul_ite, mul_zero, sum_ite_eq', Finset.mem_range, show i<5 by omega, show i-1<5 by omega, show i+1<5 by omega, if_true, mo, bf, bd]
  --> h✝ : l = k
  --> ⊢ t l ^ (i - 1) * ↑i + t l ^ i * ((↑i - 3) * al (var c l)) = (al (var c l) * t l + 1) ^ 4 * ((↑i * t l ^ (i - 1) + (↑i - 3) * al (var c l) * t l ^ i) / (al (var c l) * t l + 1) ^ 4)
  · rw [mul_div_cancel₀ _ (by positivity)]; /-> ⊢ … = ↑i * t l ^ (i - 1) + (↑i - 3) * al (var c l) * t l ^ i -/ ring
  --> h✝ : ¬l = k
  --> ⊢ t l ^ i * 1 + t l ^ (i + 1) * al (var c l) = (al (var c l) * t l + 1) ^ 4 * (t l ^ i / (al (var c l) * t l + 1) ^ 3)
  · rw [pow_succ' _ 3, mul_assoc, mul_div_cancel₀ _ (by positivity)]; /-> ⊢ t l ^ i * 1 + t l ^ (i + 1) * al (var c l) = (al (var c l) * t l + 1) * t l ^ i -/ ring
lemma tri (n) (f : ℕ → ℕ → ℝ) : ∑ p ∈ range n, ∑ q ∈ range (p+1), (if p = q then f p q else f p q + f q p) = ∑ p ∈ range n, ∑ q ∈ range n, f p q := by
  induction n with
  | zero => rfl
  | succ n h =>
    rw [sum_range_succ, h, sum_range_succ, sum_congr rfl fun q hq => if_neg (mem_range.1 hq).ne']
    simp [sum_range_succ, sum_add_distrib]; ring
def gc (c : ℕ) (g : ℕ → ℕ → ℝ) (k q : ℕ) := ∑ p ∈ range 6, ci c k p * g p q
def GG (c g k l) := ∑ q ∈ range 6, ci c l q * gc c g k q
def FF (c t) (g : ℕ → ℕ → ℝ) := ∑ p ∈ range 6, ∑ q ∈ range 6, g p q * (ph c t p 6 * ph c t q 6)
def FG (c t g k) := ∑ q ∈ range 6, gc c g k q * ph c t q 6
def La (c t g) := ∑ k ∈ range 6, ∑ q ∈ range 6, gc c g k q * ph c t q k - 2*rho + ∑ p ∈ range 6, (rv c t p)⁻¹ * (2*gg p p*ph c t p 6+2*sc*chq p)
def AV (c t) := 2*om*∑ p ∈ range 6, rv c t p * ph c t p 6 - (∑ p ∈ range 6, hy p*rv c t p^2)*om^2+4*om
def vl (c t g) (s : ℕ) := if s = 0 then -FF c t g else if s = 1 then La c t g else if s = 2 then -La c t g else if s = 3 then AV c t else if s = 4 then -4*om else if s < 11 then 2*FG c t g (s-5) else if s < 17 then -2*om else -GG c g ((s-17)/6) ((s-17)%6)
lemma sml {n} {f g : ℕ → ℝ} {a : ℝ} (h : ∀ i < n, f i = a * g i) : ∑ i ∈ range n, f i = a * ∑ i ∈ range n, g i := by
  rw [Finset.mul_sum]; /-> ⊢ ∑ i ∈ range n, f i = ∑ i ∈ range n, a * g i -/ exact sum_congr rfl fun i k => h i (mem_range.1 k)
set_option maxHeartbeats 2000000 in
lemma eX (F : Facts) (hc : c < 2) (z : ∀ k < 6, 0 < al (var c k)*t k+1) {g : ℕ → ℕ → ℝ} {D} (hD : Kv (rv c t) 42 = D)
    (hg : ∀ p < 6, ∀ q < 6, gg p q * Kv (rv c t) (6*p+q) = D * g p q) (hk : ∀ p < 6, Kv (rv c t) (36+p) = D * (rv c t p)⁻¹) (s) :
    ev (mo t) (d6 s) 6 (XX c s) = ZZ c t^(6-e6 s) * D * vl c t g s := by
  have K := eK (t := t) F hc
  --> K : ∀ b < 43, ev (mo t) 5 6 (K5 c b) = Kv (rv c t) b
  have kD := (K 42 (by omega)).trans hD
  --> kD : ev (mo t) 5 6 (K5 c 42) = D
  have kG (p) (hp : p < 6) (q) (hq : q < 6) : ev (mo t) 5 6 (fun j => KG c j p q) = D * g p q := by
    simp only [KG, ev_mul]; /-> ⊢ gg p q * ev (mo t) 5 6 (K5 c (6 * p + q)) = D * g p q -/ rw [K _ (by omega), hg p hp q hq]
  have kC (k q) (hq : q < 6) : ev (mo t) 5 6 (fun j => KC c j k q) = D * gc c g k q := by
    simp only [KC, ev_sum, ev_mul]; /-> ⊢ (∑ x ∈ range 6, ci c k x * ev (mo t) 5 6 fun j => KG c j x q) = D * gc c g k q -/ exact sml fun p hp => by rw [kG p hp q hq]; /-> p : ℕ;  hp : p < 6  ⊢ ci c k p * (D * g p q) = D * (ci c k p * g p q) -/ ring
  have n0 (j) (hj : j < 5^6) (h : ¬0 < nz c 0 j) : K5 c 42 j = 0 ∧ ∀ p q, p < 6 → q < 6 → KG c j p q = 0 := by
    refine ⟨(F.2.1 c hc 42 (by omega) j hj).resolve_left h, fun p q _ _ => ?_⟩
    --> p q : ℕ;  x✝¹ : p < 6;  x✝ : q < 6
    have := F.2.1 c hc (6*p+q) (by omega) j hj
    --> this : 0 < nz c (if 36 ≤ 6 * p + q ∧ 6 * p + q < 42 then 1 else 0) j ∨ K5 c (6 * p + q) j = 0
    rw [if_neg (by omega)] at this
    --> this : 0 < nz c 0 j ∨ K5 c (6 * p + q) j = 0
    simp [KG, this.resolve_left h]
  have ie {p : Prop} [Decidable p] {x : ℝ} (h : ¬p → x = 0) : (if p then x else 0) = x := by split <;> simp [*]
  have Q : ev (mo t) 11 6 (XQ c) = ZZ c t^6*D*FF c t g := by
    refine (ev_cv2 (m := 6) 5 7 6 (WQ c) le_rfl fun j hj => (F.2.2.2.2.2.2.2.2.2.2.2.2.2.2.1 c hc j hj).imp id fun h _ => by simp [WQ, h]).trans ?_
    --> ⊢ (ev (mo t) 5 6 fun j => ev (mo t) 7 6 (WQ c j)) = ZZ c t ^ 6 * D * FF c t g
    unfold WQ
    --> ⊢ (ev (mo t) 5 6 fun j => ev (mo t) 7 6 fun h => if 0 < nz c 0 j then ∑ p ∈ range 6, ∑ q ∈ range (p + 1), KS c j p q * ff c h p q else 0) = ZZ c t ^ 6 * D * FF c t g
    rw [ev_cg fun j hj => ev_cg fun k _ => ie fun h => by simp [sum_range_succ, KS, (n0 j hj h).2]]
    --> ⊢ (ev (mo t) 5 6 fun j => ev (mo t) 7 6 fun h => …) = ZZ c t ^ 6 * D * FF c t g
    simp only [ev_sum, ev_mul, ev_mur]
    --> ⊢ (∑ x ∈ range 6, ∑ x_1 ∈ range (x + 1), (ev (mo t) 5 6 fun j => KS c j x x_1) * ev (mo t) 7 6 fun j => ff c j x x_1) = ZZ c t ^ 6 * D * FF c t g
    rw [FF, ← tri]
    --> ⊢ … = ZZ c t ^ 6 * D * ∑ p ∈ range 6, ∑ q ∈ range (p + 1), if p = q then g p q * (ph c t p 6 * ph c t q 6) else g p q * (ph c t p 6 * ph c t q 6) + g q p * (ph c t q 6 * ph c t p 6)
    refine sml fun p hp => sml fun q hq => ?_
    --> p : ℕ;  hp : p < 6;  q : ℕ;  hq : q < p + 1
    --> ⊢ ((ev (mo t) 5 6 fun j => KS c j p q) * ev (mo t) 7 6 fun j => ff c j p q) = ZZ c t ^ 6 * D * …
    have e : ev (mo t) 7 6 (ff0 c p q) = _ := ev_cvl 4 4 (fun j k => f6 c p j * f6 c q k) le_rfl
    --> e : ev (mo t) 7 6 (ff0 c p q) = ev (mo t) 4 6 fun j => ev (mo t) 4 6 fun k => f6 c p j * f6 c q k
    simp only [ff, show q ≤ p by omega, if_true, e, ev_mul, ev_mur, eF z, KS]
    --> ⊢ (ev (mo t) 5 6 fun j => if p = q then KG c j p q else KG c j p q + KG c j q p) * (ZZ c t ^ 3 * ph c t p 6 * (ZZ c t ^ 3 * ph c t q 6)) = …
    split <;> simp only [ev_add, kG p hp q (by omega), kG q (by omega) p hp] <;> ring
  have L : ev (mo t) 9 6 (XL c) = ZZ c t^4*D*La c t g := by
    refine (ev_cv2 (m := 6) 5 5 6 (WL c) le_rfl fun j hj => (F.2.2.2.2.2.2.2.2.2.2.2.2.2.2.1 c hc j hj).imp id fun h _ => by simp [WL, h]).trans ?_
    --> ⊢ (ev (mo t) 5 6 fun j => ev (mo t) 5 6 (WL c j)) = ZZ c t ^ 4 * D * La c t g
    unfold WL
    --> ⊢ (ev (mo t) 5 6 fun j => ev (mo t) 5 6 fun h => (if 0 < nz c 0 j then ∑ k ∈ range 6, ∑ q ∈ range 6, KC c j k q * fe c h k q - 2 * rho * (K5 c 42 j * Z4 c h) else 0) + if 0 < nz c 1 j then ∑ p ∈ range 6, K5 c (36 + p) j * cu c h p else 0) = ZZ c t ^ 4 * D * La c t g
    rw [ev_cg fun j hj => ev_cg fun k _ => congrArg₂ HAdd.hAdd (ie fun h => by simp [sum_range_succ, KC, (n0 j hj h).2, (n0 j hj h).1]) (ie fun h => sum_eq_zero fun p hp => by
      --> j : ℕ;  hj : j < 5 ^ 6;  k : ℕ;  x✝ : k < 5 ^ 6;  h : ¬0 < nz c 1 j;  p : ℕ;  hp : p ∈ range 6
      --> ⊢ K5 c (36 + p) j * cu c k p = 0
      have hp := mem_range.1 hp
      --> hp : p < 6
      have := F.2.1 c hc (36+p) (by omega) j hj
      --> this : 0 < nz c (if 36 ≤ 36 + p ∧ 36 + p < 42 then 1 else 0) j ∨ K5 c (36 + p) j = 0
      rw [if_pos (by omega)] at this
      --> this : 0 < nz c 1 j ∨ K5 c (36 + p) j = 0
      simp [this.resolve_left h])]
    --> ⊢ (ev (mo t) 5 6 fun j => ev (mo t) 5 6 fun k => ∑ k_1 ∈ range 6, ∑ q ∈ range 6, KC c j k_1 q * fe c k k_1 q - 2 * rho * (K5 c 42 j * Z4 c k) + ∑ x ∈ range 6, K5 c (36 + x) j * cu c k x) = ZZ c t ^ 4 * D * La c t g
    simp only [ev_sum, ev_mul, ev_mur, ev_add, ev_sub, cu, eZ, eFe z, kD, La]
    --> ⊢ ∑ x ∈ range 6, ∑ x_1 ∈ range 6, (ev (mo t) 5 6 fun j => KC c j x x_1) * (ZZ c t ^ 4 * ph c t x_1 x) - 2 * rho * (D * ZZ c t ^ 4) + ∑ x ∈ range 6, ev (mo t) 5 6 (K5 c (36 + x)) * (2 * gg x x * (ZZ c t ^ 4 * ph c t x 6) + 2 * sc * chq x * ZZ c t ^ 4) = ZZ c t ^ 4 * D * (∑ k ∈ range 6, ∑ q ∈ range 6, gc c g k q * ph c t q k - 2 * rho + ∑ p ∈ range 6, (rv c t p)⁻¹ * (2 * gg p p * ph c t p 6 + 2 * sc * chq p))
    rw [mul_add, mul_sub]
    --> ⊢ … = ZZ c t ^ 4 * D * … - ZZ c t ^ 4 * D * (2 * rho) + ZZ c t ^ 4 * D * …
    refine congrArg₂ _ (congrArg₂ _ (sml fun k _ => sml fun q h => by rw [kC k q h]; ring) (by ring)) (sml fun p h => by rw [K _ (by omega), hk p h]; /-> p : ℕ;  h : p < 6  ⊢ D * (rv c t p)⁻¹ * (2 * gg p p * (ZZ c t ^ 4 * ph c t p 6) + 2 * sc * chq p * ZZ c t ^ 4) = ZZ c t ^ 4 * D * ((rv c t p)⁻¹ * …) -/ ring)
  have B (k) : ev (mo t) 9 6 (XB c k) = ZZ c t^4*D*FG c t g k := by
    refine (ev_cv2 (m := 6) 5 5 6 (WB c k) le_rfl fun j hj => (F.2.2.2.2.2.2.2.2.2.2.2.2.2.2.1 c hc j hj).imp id fun h _ => by simp [WB, h]).trans ?_
    --> ⊢ (ev (mo t) 5 6 fun j => ev (mo t) 5 6 (WB c k j)) = ZZ c t ^ 4 * D * FG c t g k
    unfold WB
    --> ⊢ (ev (mo t) 5 6 fun j => ev (mo t) 5 6 fun h => if 0 < nz c 0 j then ∑ q ∈ range 6, KC c j k q * fe c h 6 q else 0) = ZZ c t ^ 4 * D * FG c t g k
    rw [ev_cg fun j hj => ev_cg fun k _ => ie fun h => by simp [sum_range_succ, KC, (n0 j hj h).2]]
    --> ⊢ (ev (mo t) 5 6 fun j => ev (mo t) 5 6 fun h => …) = ZZ c t ^ 4 * D * FG c t g k
    simp only [ev_sum, ev_mul, ev_mur, eFe z]
    --> ⊢ ∑ x ∈ range 6, (ev (mo t) 5 6 fun j => KC c j k x) * (ZZ c t ^ 4 * ph c t x 6) = ZZ c t ^ 4 * D * FG c t g k
    exact sml fun q h => by rw [kC k q h]; /-> q : ℕ;  h : q < 6  ⊢ D * gc c g k q * (ZZ c t ^ 4 * ph c t q 6) = ZZ c t ^ 4 * D * (gc c g k q * ph c t q 6) -/ ring
  have A : ev (mo t) 11 6 (XA c) = ZZ c t^4*D*AV c t := by
    refine (ev_cv2 (m := 6) 5 7 6 (WA c) le_rfl fun j hj => (F.2.2.2.2.2.2.2.2.2.2.2.2.2.2.1 c hc j hj).imp id fun h _ => by simp [WA, h]).trans ?_
    --> ⊢ (ev (mo t) 5 6 fun j => ev (mo t) 7 6 (WA c j)) = ZZ c t ^ 4 * D * AV c t
    unfold WA
    --> ⊢ (ev (mo t) 5 6 fun j => ev (mo t) 7 6 fun h => if 0 < nz c 0 j then K5 c 42 j * YA c h else 0) = ZZ c t ^ 4 * D * AV c t
    rw [ev_cg fun j hj => ev_cg fun k _ => ie fun h => by simp [(n0 j hj h).1]]
    --> ⊢ (ev (mo t) 5 6 fun j => ev (mo t) 7 6 fun h => K5 c 42 j * YA c h) = ZZ c t ^ 4 * D * AV c t
    have e : ev (mo t) 7 6 (YA c) = _ := ev_cvl 3 5 (WY c) le_rfl
    --> e : ev (mo t) 7 6 (YA c) = ev (mo t) 3 6 fun j => ev (mo t) 5 6 (WY c j)
    unfold WY at e
    --> e : ev (mo t) 7 6 (YA c) = ev (mo t) 3 6 fun j => ev (mo t) 5 6 fun h => 2 * om * ∑ p ∈ range 6, R2 c p 6 j * fe c h 6 p - Y2 c j * Z4 c h + 4 * om * (R2 c 6 6 j * Z4 c h)
    simp only [ev_sum, ev_mul, ev_mur, ev_add, ev_sub, eZ, eFe z, kD, e, WY, Y2, eR2]
    --> ⊢ D * (2 * om * ∑ x ∈ range 6, rv c t x * rv c t 6 * (ZZ c t ^ 4 * ph c t x 6) - (∑ x ∈ range 6, hy x * (rv c t x * rv c t x)) * om ^ 2 * ZZ c t ^ 4 + 4 * om * (rv c t 6 * rv c t 6 * ZZ c t ^ 4)) = ZZ c t ^ 4 * D * AV c t
    simp only [AV, sum_range_succ, sum_range_zero, show rv c t 6 = 1 from rfl]; ring
  have G (k l) : ev (mo t) 5 6 (KK c k l) = D*GG c g k l := by
    unfold KK; simp only [ev_sum, ev_mul]; /-> ⊢ (∑ x ∈ range 6, ci c l x * ev (mo t) 5 6 fun j => KC c j k x) = D * GG c g k l -/ exact sml fun q h => by rw [kC k q h]; /-> q : ℕ;  h : q < 6  ⊢ ci c l q * (D * gc c g k q) = D * (ci c l q * gc c g k q) -/ ring
  unfold XX vl d6 e6
  by_cases h : s < 17
  --> h : s < 17  ⊢ (long)
  · interval_cases s <;> simp only [Nat.reduceEqDiff, Nat.reduceLT, Nat.reduceLeDiff, Nat.reduceSub, ↓reduceIte, or_self, or_true, or_false, ev_neg, ev_mul, Q, L, A, B, kD] <;> ring
  --> h : ¬s < 17  ⊢ (long)
  simp (disch := omega) only [if_pos, if_neg, ev_neg, G]; /-> ⊢ -(D * GG c g ((s - 17) / 6) ((s - 17) % 6)) = ZZ c t ^ (6 - 6) * D * -GG c g ((s - 17) / 6) ((s - 17) % 6) -/ ring
end
end S
end

open MeasureTheory Real Filter Topology Matrix
noncomputable section
namespace S
open Finset Numerics
def tf (v : ℕ) (t : ℝ) := max (1-t/tc v) 0^2*(tp v 0+tp v 1*t)
def td (v : ℕ) (t : ℝ) := 2*max (1-t/tc v) 0*(-(1/tc v))*(tp v 0+tp v 1*t)+max (1-t/tc v) 0^2*(tp v 1*1)
lemma dtf (v t) : HasDerivAt (tf v) (td v t) t := by
  have h (x : ℝ) : HasDerivAt (fun x : ℝ => max x 0^2) (2*max x 0) x := by
    refine hasDerivAt_of_hasDerivAt_of_ne' (x := 0) (g := fun x => 2*max x 0) (fun y h => ?_) (by fun_prop) (by fun_prop) x
    --> y : ℝ;  h : y ≠ 0  ⊢ HasDerivAt (fun x => max x 0 ^ 2) (2 * max y 0) y
    rcases h.lt_or_gt with h | h
    --> h : y < 0
    · exact ((hasDerivAt_const y 0).congr_of_eventuallyEq ((eventually_le_nhds h).mono fun x h => by simp [h])).congr_deriv (by simp [h.le])
    --> h : 0 < y
    · exact ((hasDerivAt_pow 2 y).congr_of_eventuallyEq ((eventually_ge_nhds h).mono fun x h => by simp [h])).congr_deriv (by simp [h.le])
  exact ((h _).comp t (((hasDerivAt_id t).div_const (tc v)).const_sub 1)).mul (((hasDerivAt_id t).const_mul (tp v 1)).const_add (tp v 0))
lemma dbf {v t} (h : 0 < al v*t+1) (j) : HasDerivAt (bf v j) (bd v j t) t := by
  refine ((hasDerivAt_pow j t).fun_div ((((hasDerivAt_id' t).const_mul (al v)).add_const 1).fun_pow 3) (by positivity)).congr_deriv ?_
  --> ⊢ (↑j * t ^ (j - 1) * (al v * t + 1) ^ 3 - t ^ j * (↑3 * (al v * t + 1) ^ (3 - 1) * (al v * 1))) / ((al v * t + 1) ^ 3) ^ 2 = bd v j t
  unfold bd
  --> ⊢ … = (↑j * t ^ (j - 1) + (↑j - 3) * al v * t ^ j) / (al v * t + 1) ^ 4
  cases j <;> simp <;> field_simp <;> ring
def Pv (v a : ℕ) (t : ℝ) := pl (ln a) (pc v a) t
lemma Pv0 (v t) : Pv v 0 t = 1 := by simp [Pv, pl, ln, pc]
lemma Pv1 {v t} (h : 0 < tc v) (k : t ≤ tc v) : Pv v 1 t = tf v t ∧ Pv v 2 t = td v t ∧ Pv v 3 t = t*td v t := by
  simp only [tf, td, max_eq_left (sub_nonneg.2 ((div_le_one h).2 k))]
  --> ⊢ Pv v 1 t = (1 - t / tc v) ^ 2 * (tp v 0 + tp v 1 * t) ∧ Pv v 2 t = 2 * (1 - t / tc v) * -(1 / tc v) * (tp v 0 + tp v 1 * t) + (1 - t / tc v) ^ 2 * (tp v 1 * 1) ∧ Pv v 3 t = t * (2 * (1 - t / tc v) * -(1 / tc v) * (tp v 0 + tp v 1 * t) + (1 - t / tc v) ^ 2 * (tp v 1 * 1))
  refine ⟨?_, ?_, ?_⟩ <;> simp [Pv, pl, ln, pc, ta, sum_range_succ] <;> ring
lemma tf0 {v t} (h : 0 < tc v) (k : tc v ≤ t) : tf v t = 0 ∧ td v t = 0 := by
  simp [tf, td, max_eq_right (sub_nonpos.2 ((one_le_div h).2 k))]
lemma tub (F : Facts) {v t} (hv : v < 7) (h0 : 0 ≤ t) (h : t ≤ tc v) : tf v t^4 ≤ Pv v 4 t ∧ Pv v 4 t ≤ mx v := by
  obtain ⟨-, c0, -, H⟩ := F.2.2.2.1 v hv
  --> c0 : 0 < tc v
  --> H : ∀ r < 201, ∑ a ∈ range 4, ta v a * ∑ b ∈ range 4, ta v b * ∑ e ∈ range 4, ta v e * ∑ j ∈ range 4, ta v j * Rin (tc v) 200 r (0 + a + b + e + j) ≤ ur v r ∧ ur v r ≤ mx v * Rin (tc v) 200 r 0
  obtain ⟨β, b0, hb⟩ := rp_in c0 h0 h 200
  --> β : ℕ → ℝ;  b0 : ∀ (r : ℕ), 0 ≤ β r
  --> hb : ∀ i < 200 + 1, Rp β (200 + 1) (t ^ i * 1) fun r => if i ≤ r then tc v ^ i * ↑((200 - i).choose (r - i)) else 0
  have R (i) (h : i < 201) : Rp β 201 (t^i*1) fun r => Rin (tc v) 200 r i := hb i h
  have a := rp_pl (p := ta v) (l := 4) (i := 0) fun a _ => rp_pl (p := ta v) (l := 4) fun b _ => rp_pl (p := ta v) (l := 4) fun e _ => rp_pl (p := ta v) (l := 4) fun j _ => R (0+a+b+e+j) (by omega)
  --> a : Rp β 201 (t ^ 0 * (pl 4 (ta v) t * (pl 4 (ta v) t * (pl 4 (ta v) t * (pl 4 (ta v) t * 1))))) fun r => ∑ a ∈ range 4, ta v a * ∑ a_1 ∈ range 4, ta v a_1 * ∑ a_2 ∈ range 4, ta v a_2 * ∑ a_3 ∈ range 4, ta v a_3 * Rin (tc v) 200 r (0 + a + a_1 + a_2 + a_3)
  have u := rp_pl (p := tu v) (l := 9) (i := 0) fun j _ => R (0+j) (by omega)
  --> u : Rp β 201 (t ^ 0 * (pl 9 (tu v) t * 1)) fun r => ∑ a ∈ range 9, tu v a * Rin (tc v) 200 r (0 + a)
  have o := R 0 (by omega)
  --> o : Rp β 201 (t ^ 0 * 1) fun r => Rin (tc v) 200 r 0
  have e : pl 4 (ta v) t = _ := (Pv1 c0 h).1
  --> e : pl 4 (ta v) t = tf v t
  simp only [Rp, zero_add, pow_zero, one_mul, mul_one] at u o
  --> u : pl 9 (tu v) t = ∑ x ∈ range 201, β x * ∑ x_1 ∈ range 9, tu v x_1 * Rin (tc v) 200 x x_1
  --> o : 1 = ∑ x ∈ range 201, β x * Rin (tc v) 200 x 0
  rw [show Pv v 4 t = _ from u]
  --> ⊢ tf v t ^ 4 ≤ ∑ x ∈ range 201, β x * ∑ x_1 ∈ range 9, tu v x_1 * Rin (tc v) 200 x x_1 ∧ ∑ x ∈ range 201, β x * ∑ x_1 ∈ range 9, tu v x_1 * Rin (tc v) 200 x x_1 ≤ mx v
  constructor
  --> ⊢ tf v t ^ 4 ≤ ∑ x ∈ range 201, β x * ∑ x_1 ∈ range 9, tu v x_1 * Rin (tc v) 200 x x_1
  · refine le_trans (le_of_eq (Eq.trans (by rw [e]; ring) a)) (sum_le_sum fun r hr => mul_le_mul_of_nonneg_left (H r (mem_range.1 hr)).1 (b0 r))
  --> ⊢ ∑ x ∈ range 201, β x * ∑ x_1 ∈ range 9, tu v x_1 * Rin (tc v) 200 x x_1 ≤ mx v
  · refine (sum_le_sum fun r hr => mul_le_mul_of_nonneg_left (H r (mem_range.1 hr)).2 (b0 r)).trans_eq ?_
    --> ⊢ ∑ i ∈ range 201, β i * (mx v * Rin (tc v) 200 i 0) = mx v
    simp only [mul_left_comm (β _), ← Finset.mul_sum, ← o, mul_one]
lemma tmx (F : Facts) {v t} (hv : v < 7) (h0 : 0 ≤ t) : tf v t^4 ≤ mx v := by
  obtain ⟨-, c0, m, -⟩ := F.2.2.2.1 v hv
  --> c0 : 0 < tc v;  m : 0 < mx v
  rcases le_total t (tc v) with h | h
  --> h : t ≤ tc v
  · exact (tub F hv h0 h).1.trans (tub F hv h0 h).2
  --> h : tc v ≤ t
  · simp [tf0 c0 h, m.le]
section
variable {c : ℕ} {t : ℕ → ℝ}
lemma v5e (c g r) : v5 c g r = vio (SS g) dd par (MM c g) (nrw g) 5 (stp (SS g) dd par (MM c g) 5 r (XX c)) := rfl
lemma skp (F : Facts) {g} (hg : g < 7) (m n) (hm : m < 6) (hn : n = m+1) (s) (f : ℕ → ℕ → ℝ) :
    ∑ u ∈ range (SS g n), ∑ i ∈ range (if par m u = s then dd n u else 0), f u i = ∑ u ∈ range (min (uhi m s) (SS g n)-ulo m s), ∑ i ∈ range (if par m (ulo m s+u) = s then dd n (ulo m s+u) else 0), f (ulo m s+u) i := by
  subst hn
  --> ⊢ ∑ u ∈ range (SS g (m + 1)), ∑ i ∈ range (if par m u = s then dd (m + 1) u else 0), f u i = ∑ u ∈ range (min (uhi m s) (SS g (m + 1)) - ulo m s), ∑ i ∈ range (if par m (ulo m s + u) = s then dd (m + 1) (ulo m s + u) else 0), f (ulo m s + u) i
  rw [← sum_Ico_eq_sum_range (fun u => ∑ i ∈ range (if par m u = s then dd (m+1) u else 0), f u i)]
  --> ⊢ … = ∑ k ∈ Ico (ulo m s) (min (uhi m s) (SS g (m + 1))), ∑ i ∈ range (if par m k = s then dd (m + 1) k else 0), f k i
  refine (sum_subset (fun u h => by simp at h ⊢; omega) fun u h k => ?_).symm
  --> u : ℕ;  h : u ∈ range (SS g (m + 1));  k : u ∉ Ico (ulo m s) (min (uhi m s) (SS g (m + 1)))
  --> ⊢ ∑ i ∈ range (if par m u = s then dd (m + 1) u else 0), f u i = 0
  have := F.2.2.2.2.2.2.2.2.2.2.2.2.2.2.2.2.2.1 g hg m hm u (mem_range.1 h)
  --> this : ulo m (par m u) ≤ u ∧ u < uhi m (par m u)
  rw [if_neg, sum_range_zero]
  --> ⊢ ¬par m u = s
  rintro rfl
  --> k : u ∉ Ico (ulo m (par m u)) (min (uhi m (par m u)) (SS g (m + 1)))  ⊢ False
  exact k (mem_Ico.2 ⟨this.1, lt_min this.2 (mem_range.1 h)⟩)
lemma w5e (F : Facts) {g} (hg : g < 7) (c r) : w5 c g r = v5 c g r := by
  unfold v5
  simp -zeta only [skp F hg 0 1 (by omega) rfl, skp F hg 1 2 (by omega) rfl, skp F hg 2 3 (by omega) rfl, skp F hg 3 4 (by omega) rfl, skp F hg 4 5 (by omega) rfl, skp F hg 5 6 (by omega) rfl]
  rfl
lemma reg (F : Facts) (hc : c < 2) {g} (hg : g < 7) (t0 : ∀ k < 6, 0 ≤ t k) (ti : ∀ k < 6, rank6 k < rank6 g → t k ≤ tc (var c k)) (tO : g < 6 → tc (var c g) ≤ t g) :
    0 ≤ ∑ s ∈ range (SS g 6), ZZ c t^e6 s * (∏ k ∈ range 6, (Pv (var c k) (t6 s k 1) (t k) * Pv (var c k) (t6 s k 2) (t k))) * ev (mo t) (d6 s) 6 (XX c s) := by
  have T := F.2.2.1 g hg
  --> T : ∀ m < 6, ∀ u < SS g (m + 1), par m u < SS g m ∧ dd m (par m u) = dd (m + 1) u ∧ dd (m + 1) u + ty (m + 1) u m 0 + ln (ty (m + 1) u m 1) + ln (ty (m + 1) u m 2) ≤ nrw g + 2 ∧ ∀ k < m, ∀ a < 3, ty m (par m u) k a = ty (m + 1) u k a
  refine (vio_pos (SS g) dd par (MM c g) (nrw g) (fun m s k i => t k^i*((al (var c k)*t k+1)^ty m s k 0*(Pv (var c k) (ty m s k 1) (t k)*(Pv (var c k) (ty m s k 2) (t k)*1)))) 6 (fun k hk u hu => ?_) (fun k hk => ?_) (XX c) ?_).trans_eq (sum_congr rfl fun s _ => ?_)
  --> k : ℕ;  hk : k < 6;  u : ℕ;  hu : u < SS g (k + 1)
  --> ⊢ par k u < SS g k ∧ dd k (par k u) = dd (k + 1) u ∧ ∀ l < k, (fun i => t l ^ i * ((al (var c l) * t l + 1) ^ ty k (par k u) l 0 * (Pv (var c l) (ty k (par k u) l 1) (t l) * (Pv (var c l) (ty k (par k u) l 2) (t l) * 1)))) = fun i => t l ^ i * ((al (var c l) * t l + 1) ^ ty (k + 1) u l 0 * (Pv (var c l) (ty (k + 1) u l 1) (t l) * (Pv (var c l) (ty (k + 1) u l 2) (t l) * 1)))
  · obtain ⟨a, b, -, e⟩ := T k hk u hu
    --> a : par k u < SS g k;  b : dd k (par k u) = dd (k + 1) u
    --> e : ∀ k_1 < k, ∀ a < 3, ty k (par k u) k_1 a = ty (k + 1) u k_1 a
    exact ⟨a, b, fun l h => by simp only [e l h 0 (by omega), e l h 1 (by omega), e l h 2 (by omega)]⟩
  --> k : ℕ;  hk : k < 6
  --> ⊢ ∃ β, (∀ (r : ℕ), 0 ≤ β r) ∧ ∀ u < SS g (k + 1), ∀ i < dd (k + 1) u, t k ^ i * ((al (var c k) * t k + 1) ^ ty (k + 1) u k 0 * (Pv (var c k) (ty (k + 1) u k 1) (t k) * (Pv (var c k) (ty (k + 1) u k 2) (t k) * 1))) = ∑ r ∈ range (nrw g), β r * MM c g k u r i
  · obtain ⟨β, b0, R⟩ : ∃ β : ℕ → ℝ, (∀ r, 0 ≤ β r) ∧ ∀ i < nrw g, Rp β (nrw g) (t k^i*1) fun r => RR c g k r i := by
      unfold RR
      --> ⊢ ∃ β, (∀ (r : ℕ), 0 ≤ β r) ∧ ∀ i < nrw g, Rp β (nrw g) (t k ^ i * 1) fun r => if rank6 k < rank6 g then Rin (tc (var c k)) (nrw g - 1) r i else Rout (if k = g then tc (var c k) else 0) r i
      by_cases h : rank6 k < rank6 g <;> simp only [h, if_true, if_false]
      --> h : rank6 k < rank6 g
      --> ⊢ ∃ β, (∀ (r : ℕ), 0 ≤ β r) ∧ ∀ i < nrw g, Rp β (nrw g) (t k ^ i * 1) fun r => Rin (tc (var c k)) (nrw g - 1) r i
      · have := rp_in (F.2.2.2.1 _ (var7 hk)).2.1 (t0 k hk) (ti k hk h) (nrw g-1)
        --> this : ∃ β, (∀ (r : ℕ), 0 ≤ β r) ∧ ∀ i < nrw g - 1 + 1, Rp β (nrw g - 1 + 1) (t k ^ i * 1) fun r => if i ≤ r then tc (var c k) ^ i * ↑((nrw g - 1 - i).choose (r - i)) else 0
        rwa [show nrw g-1+1 = nrw g by unfold nrw; split <;> rfl] at this
      --> h : ¬rank6 k < rank6 g
      --> ⊢ ∃ β, (∀ (r : ℕ), 0 ≤ β r) ∧ ∀ i < nrw g, Rp β (nrw g) (t k ^ i * 1) fun r => …
      · refine rp_out ?_ _
        --> ⊢ (if k = g then tc (var c k) else 0) ≤ t k
        split
        --> h✝ : k = g  ⊢ tc (var c k) ≤ t k
        · subst k; /-> hk : g < 6;  h : ¬rank6 g < rank6 g  ⊢ tc (var c g) ≤ t g -/ exact tO hk
        --> h✝ : ¬k = g  ⊢ 0 ≤ t k
        · exact t0 k hk
    refine ⟨β, b0, fun u hu i hi => ?_⟩
    --> u : ℕ;  hu : u < SS g (k + 1);  i : ℕ;  hi : i < dd (k + 1) u
    have l := (T k hk u hu).2.2.1
    --> l : dd (k + 1) u + ty (k + 1) u k 0 + ln (ty (k + 1) u k 1) + ln (ty (k + 1) u k 2) ≤ nrw g + 2
    have e (n : ℕ) : (al (var c k)*t k+1)^n = pl (n+1) (fun a => n.choose a*al (var c k)^a) (t k) := by
      rw [add_pow]; /-> ⊢ ∑ m ∈ range (n + 1), (al (var c k) * t k) ^ m * 1 ^ (n - m) * ↑(n.choose m) = … -/ exact sum_congr rfl fun _ _ => by ring
    simp only [MM, hu, hi, and_self, if_true, e]
    --> ⊢ t k ^ i * (pl (ty (k + 1) u k 0 + 1) (fun a => ↑((ty (k + 1) u k 0).choose a) * al (var c k) ^ a) (t k) * …) = ∑ x ∈ range (nrw g), β x * M0 c g k u x i
    exact rp_pl fun a _ => rp_pl fun b _ => rp_pl fun e _ => R (i+a+b+e) (by omega)
  --> ⊢ vio (SS g) dd par (MM c g) (nrw g) 6 (XX c) = 0
  · have v := sum_eq_zero_iff.1 (Nat.cast_eq_zero.1 (F.2.2.2.2.2.2.2.2.2.2.2.2.2.2.2.2.1 g hg))
    --> v : ∀ i ∈ range (2 * nrw g), w5 (i / nrw g) g (i % nrw g) = 0
    refine sum_eq_zero fun r hr => ?_
    --> r : ℕ;  hr : r ∈ range (nrw g)
    --> ⊢ vio (SS g) dd par (MM c g) (nrw g) 5 (stp (SS g) dd par (MM c g) 5 r (XX c)) = 0
    have := v (c*nrw g+r) (mem_range.2 (by nlinarith only [hc, mem_range.1 hr]))
    --> this : w5 ((c * nrw g + r) / nrw g) g ((c * nrw g + r) % nrw g) = 0
    rwa [(dm hr).1, (dm hr).2, w5e F hg, v5e] at this
  --> s : ℕ;  x✝ : s ∈ range (SS g 6)
  --> ⊢ ev (fun k i => t k ^ i * ((al (var c k) * t k + 1) ^ ty 6 s k 0 * (Pv (var c k) (ty 6 s k 1) (t k) * (Pv (var c k) (ty 6 s k 2) (t k) * 1)))) (dd 6 s) 6 (XX c s) = …
  · rw [ZZ, ← Finset.prod_pow, ← prod_mul_distrib]
    --> ⊢ … = (∏ x ∈ range 6, (al (var c x) * t x + 1) ^ e6 s * (Pv (var c x) (t6 s x 1) (t x) * Pv (var c x) (t6 s x 2) (t x))) * ev (mo t) (d6 s) 6 (XX c s)
    exact ev_sc _ fun k _ i _ => by simp only [ty, if_true, show t6 s k 0 = e6 s from rfl, mo]; /-> k : ℕ;  x✝¹ : k < 6;  i : ℕ;  x✝ : i < dd 6 s  ⊢ t k ^ i * ((al (var c k) * t k + 1) ^ e6 s * (Pv (var c k) (t6 s k 1) (t k) * (Pv (var c k) (t6 s k 2) (t k) * 1))) = (al (var c k) * t k + 1) ^ e6 s * (Pv (var c k) (t6 s k 1) (t k) * Pv (var c k) (t6 s k 2) (t k)) * t k ^ i -/ ring
def TT (c : ℕ) (t : ℕ → ℝ) (k : ℕ) := ∏ l ∈ range 6, if l = k then td (var c l) (t l) else tf (var c l) (t l)
set_option maxHeartbeats 2000000 in
lemma alg (F : Facts) (hc : c < 2) (t0 : ∀ k < 6, 0 ≤ t k) {g : ℕ → ℕ → ℝ} {D} (D0 : 0 < D) (hD : Kv (rv c t) 42 = D)
    (hg : ∀ p < 6, ∀ q < 6, gg p q * Kv (rv c t) (6*p+q) = D * g p q) (hk : ∀ p < 6, Kv (rv c t) (36+p) = D * (rv c t p)⁻¹) :
    4*om*TT c t 6^4 ≤ La c t g - FF c t g + TT c t 6^2*(AV c t - La c t g) + ∑ k ∈ range 6, (TT c t 6*TT c t k*(2*FG c t g k-2*om*t k) - ∑ l ∈ range 6, TT c t k*TT c t l*GG c g k l) := by
  have z (k) (h : k < 6) := zp F (var7 (c := c) h) (t0 k h)
  --> z : ∀ k < 6, 0 < al (var c k) * t k + 1
  have c0 (k) (h : k < 6) := (F.2.2.2.1 _ (var7 (c := c) h)).2.1
  --> c0 : ∀ k < 6, 0 < tc (var c k)
  have Z : 0 < ZZ c t := prod_pos fun k h => z k (mem_range.1 h)
  have R {n} (a : n < 7) (b : ∀ k < 6, rank6 k < rank6 n → t k ≤ tc (var c k)) (o : n < 6 → tc (var c n) ≤ t n) : 0 ≤ ∑ s ∈ range (SS n 6), (∏ k ∈ range 6, (Pv (var c k) (t6 s k 1) (t k) * Pv (var c k) (t6 s k 2) (t k))) * vl c t g s := by
    refine nonneg_of_mul_nonneg_right ((reg F hc a t0 b o).trans_eq (sml fun s _ => ?_)) (show 0 < ZZ c t^6*D by positivity)
    --> s : ℕ;  x✝ : s < SS n 6
    --> ⊢ (ZZ c t ^ e6 s * ∏ k ∈ range 6, …) * ev (mo t) (d6 s) 6 (XX c s) = ZZ c t ^ 6 * D * ((∏ k ∈ range 6, Pv (var c k) (t6 s k 1) (t k) * Pv (var c k) (t6 s k 2) (t k)) * vl c t g s)
    rw [eX F hc z hD hg hk, e6]; /-> ⊢ ((ZZ c t ^ if s = 0 then 0 else if s = 4 ∨ 11 ≤ s then 6 else 2) * …) * (ZZ c t ^ (6 - if s = 0 then 0 else if s = 4 ∨ 11 ≤ s then 6 else 2) * D * vl c t g s) = … -/ split_ifs <;> ring
  by_cases h : ∃ k, k < 6 ∧ tc (var c k) ≤ t k
  --> h : ∃ k < 6, tc (var c k) ≤ t k
  · obtain ⟨n, ⟨a, b⟩, m⟩ : ∃ n, (n < 6 ∧ tc (var c n) ≤ t n) ∧ ∀ k, (k < 6 ∧ tc (var c k) ≤ t k) → ¬rank6 k < rank6 n := (InvImage.wf rank6 Nat.lt_wfRel.wf).has_min {k | k < 6 ∧ tc (var c k) ≤ t k} h
    have := R (n := n) (by omega) (fun k hk h => le_of_not_ge fun l => m k ⟨hk, l⟩ h) fun _ => b
    --> this : 0 ≤ ∑ s ∈ range (SS n 6), (∏ k ∈ range 6, Pv (var c k) (t6 s k 1) (t k) * Pv (var c k) (t6 s k 2) (t k)) * vl c t g s
    have e (k) : TT c t k = 0 := prod_eq_zero (mem_range.2 a) (by simp [tf0 (c0 n a) b])
    simpa [e, SS, a, sum_range_succ, t6, Pv0, vl] using this
  --> h : ¬∃ k < 6, tc (var c k) ≤ t k
  push Not at h
  --> h : ∀ k < 6, t k < tc (var c k)
  have := R (n := 6) (by omega) (fun k l _ => (h k l).le) (by simp)
  --> this : 0 ≤ ∑ s ∈ range (SS 6 6), (∏ k ∈ range 6, Pv (var c k) (t6 s k 1) (t k) * Pv (var c k) (t6 s k 2) (t k)) * vl c t g s
  have P (k) (l : k < 6) := Pv1 (c0 k l) (h k l).le
  --> P : ∀ k < 6, Pv (var c k) 1 (t k) = tf (var c k) (t k) ∧ Pv (var c k) 2 (t k) = td (var c k) (t k) ∧ Pv (var c k) 3 (t k) = t k * td (var c k) (t k)
  have u : TT c t 6^4 ≤ ∏ k ∈ range 6, Pv (var c k) 4 (t k) := by
    rw [TT, ← Finset.prod_pow]
    --> ⊢ ∏ x ∈ range 6, (if x = 6 then td (var c x) (t x) else tf (var c x) (t x)) ^ 4 ≤ ∏ k ∈ range 6, Pv (var c k) 4 (t k)
    refine prod_le_prod (fun _ _ => by positivity) fun k l => ?_
    --> k : ℕ;  l : k ∈ range 6
    --> ⊢ (if k = 6 then td (var c k) (t k) else tf (var c k) (t k)) ^ 4 ≤ Pv (var c k) 4 (t k)
    have l := mem_range.1 l
    --> l : k < 6
    rw [if_neg l.ne]; /-> ⊢ tf (var c k) (t k) ^ 4 ≤ Pv (var c k) 4 (t k) -/ exact (tub F (var7 l) (t0 k l) (h k l).le).1
  have o := F.2.2.2.2.1.2.2.2
  --> o : 0 < om
  refine (mul_le_mul_of_nonneg_left u (by positivity)).trans (sub_nonneg.1 (this.trans_eq ?_))
  --> ⊢ ∑ s ∈ range (SS 6 6), (∏ k ∈ range 6, Pv (var c k) (t6 s k 1) (t k) * Pv (var c k) (t6 s k 2) (t k)) * vl c t g s = … - 4 * om * ∏ k ∈ range 6, Pv (var c k) 4 (t k)
  rw [show SS 6 6 = 53 from rfl]
  --> ⊢ ∑ s ∈ range 53, … = …
  simp only [sum_range_succ, sum_range_zero, prod_range_succ, prod_range_zero, TT]
  simp (config := {maxSteps := 1000000}) [t6, vl, Pv0, P]
  ring
end
end S
end

open MeasureTheory Real Filter Topology Matrix
noncomputable section
namespace S
open Finset Numerics
def W6 (p : ℕ) : V3 := ww ⟨p%6, Nat.mod_lt _ (by decide)⟩
structure Geo (w : ℕ → V3) : Prop where
  d : ∀ p < 6, w p ⬝ᵥ w p = gg p p
  o : ∀ p < 6, w p ⬝ᵥ w (5-p) = 0
  g : ∀ p < 6, ∀ q < 6, p ≠ q → p+q ≠ 5 → ∃ s : ℝ, s^2 = 1 ∧ w p ⬝ᵥ w q = 2*s*gg p q ∧ (w (ko (6*p+q) 8) = w p - s • w q ∨ w (ko (6*p+q) 8) = s • w q - w p)
  y : ∀ x : V3, ∑ p ∈ range 6, hy p * (w p ⬝ᵥ x)^2 = x ⬝ᵥ x
lemma wwd (p q) : ww p ⬝ᵥ ww q = ∑ a, wr p a * wr q a * kq a := sum_congr rfl fun a _ => by rw [← kk2, ww, ww]; /-> ⊢ wr p a * kk a * (wr q a * kk a) = wr p a * wr q a * kk a ^ 2 -/ ring
set_option maxHeartbeats 4000000 in
lemma geo0 : Geo W6 := by
  constructor
  --> ⊢ ∀ p < 6, W6 p ⬝ᵥ W6 p = gg p p
  · intro p h; rw [W6, wwd]; /-> p : ℕ;  h : p < 6  ⊢ ∑ a, wr ⟨p % 6, ⋯⟩ a * wr ⟨p % 6, ⋯⟩ a * kq a = gg p p -/ interval_cases p <;> simp [Fin.sum_univ_three, wr, kq, gg, shr, Numerics.snd, Numerics.im] <;> norm_num [mu, UU]
  --> ⊢ ∀ p < 6, W6 p ⬝ᵥ W6 (5 - p) = 0
  · intro p h; rw [W6, W6, wwd]; /-> p : ℕ;  h : p < 6  ⊢ ∑ a, wr ⟨p % 6, ⋯⟩ a * wr ⟨(5 - p) % 6, ⋯⟩ a * kq a = 0 -/ interval_cases p <;> simp [Fin.sum_univ_three, wr, kq] <;> norm_num [mu, UU]
  --> ⊢ ∀ p < 6, ∀ q < 6, p ≠ q → p + q ≠ 5 → ∃ s, s ^ 2 = 1 ∧ W6 p ⬝ᵥ W6 q = 2 * s * gg p q ∧ (W6 (ko (6 * p + q) 8) = W6 p - s • W6 q ∨ W6 (ko (6 * p + q) 8) = s • W6 q - W6 p)
  · intro p hp q hq a b
    --> p : ℕ;  hp : p < 6;  q : ℕ;  hq : q < 6;  a : p ≠ q;  b : p + q ≠ 5
    refine ⟨if (shr p q = Numerics.snd p ↔ shr p q = Numerics.snd q) then 1 else -1, by split <;> simp, ?_, ?_⟩
    --> ⊢ W6 p ⬝ᵥ W6 q = (2 * if shr p q = snd p ↔ shr p q = snd q then 1 else -1) * gg p q
    · rw [W6, W6, wwd]
      --> ⊢ ∑ a, wr ⟨p % 6, ⋯⟩ a * wr ⟨q % 6, ⋯⟩ a * kq a = …
      interval_cases p <;> interval_cases q <;> first | (exfalso; omega) | (simp [Fin.sum_univ_three, wr, kq, gg, shr, Numerics.snd, Numerics.im] <;> norm_num [mu, UU])
    --> ⊢ W6 (ko (6 * p + q) 8) = W6 p - (if shr p q = snd p ↔ shr p q = snd q then 1 else -1) • W6 q ∨ W6 (ko (6 * p + q) 8) = (if shr p q = snd p ↔ shr p q = snd q then 1 else -1) • W6 q - W6 p
    · simp only [funext_iff, Fin.forall_fin_succ, W6, ww, Pi.sub_apply, Pi.smul_apply, smul_eq_mul, ← mul_assoc, ← sub_mul, mul_left_inj' (kk0 _).ne']
      interval_cases p <;> interval_cases q <;> first | (exfalso; omega) | (simp [wr, shr, Numerics.snd, ko] <;> norm_num [sub_eq_neg_add])
  --> ⊢ ∀ (x : V3), ∑ p ∈ range 6, hy p * (W6 p ⬝ᵥ x) ^ 2 = x ⬝ᵥ x
  · intro x
    --> x : V3
    have e : x ⬝ᵥ x = ∑ a, (kk a*x a)^2/kq a := sum_congr rfl fun a _ => by have := kq0 a; rw [mul_pow, kk2]; /-> a : Fin 3;  x✝ : a ∈ univ;  this : 0 < kq a  ⊢ x a * x a = kq a * x a ^ 2 / kq a -/ field_simp
    rw [e]
    --> ⊢ ∑ p ∈ range 6, hy p * (W6 p ⬝ᵥ x) ^ 2 = ∑ a, (kk a * x a) ^ 2 / kq a
    simp [sum_range_succ, hy, W6, ww, dotProduct, Fin.sum_univ_three, wr, kq, shr, Numerics.snd, Numerics.im, mu, UU]
    norm_num; ring
lemma geo1 : Geo fun p => W6 (swp p) := by
  have a : ∀ p < 6, swp p < 6 ∧ swp (5-p) = 5-swp p := by decide
  have b : ∀ p < 6, ∀ q < 6, p ≠ q ∧ p+q ≠ 5 → swp p ≠ swp q ∧ swp p+swp q ≠ 5 ∧ swp (ko (6*p+q) 8) = ko (6*swp p+swp q) 8 := by decide +kernel
  have g (p) (hp : p < 6) (q) (hq : q < 6) : gg p q = gg (swp p) (swp q) := by
    interval_cases p <;> interval_cases q <;> simp [gg, swp, shr, Numerics.snd, Numerics.im]
  refine ⟨fun p h => ?_, fun p h => ?_, fun p hp q hq u v => ?_, fun x => ?_⟩
  --> p : ℕ;  h : p < 6  ⊢ W6 (swp p) ⬝ᵥ W6 (swp p) = gg p p
  · rw [g p h p h, geo0.d _ (a p h).1]
  --> p : ℕ;  h : p < 6  ⊢ W6 (swp p) ⬝ᵥ W6 (swp (5 - p)) = 0
  · rw [(a p h).2, geo0.o _ (a p h).1]
  --> p : ℕ;  hp : p < 6;  q : ℕ;  hq : q < 6;  u : p ≠ q;  v : p + q ≠ 5
  --> ⊢ ∃ s, s ^ 2 = 1 ∧ W6 (swp p) ⬝ᵥ W6 (swp q) = 2 * s * gg p q ∧ (W6 (swp (ko (6 * p + q) 8)) = W6 (swp p) - s • W6 (swp q) ∨ W6 (swp (ko (6 * p + q) 8)) = s • W6 (swp q) - W6 (swp p))
  · obtain ⟨x, y, z⟩ := b p hp q hq ⟨u, v⟩
    --> x : swp p ≠ swp q;  y : swp p + swp q ≠ 5;  z : swp (ko (6 * p + q) 8) = ko (6 * swp p + swp q) 8
    rw [z, g p hp q hq]; /-> ⊢ ∃ s, s ^ 2 = 1 ∧ W6 (swp p) ⬝ᵥ W6 (swp q) = 2 * s * gg (swp p) (swp q) ∧ (W6 (ko (6 * swp p + swp q) 8) = W6 (swp p) - s • W6 (swp q) ∨ W6 (ko (6 * swp p + swp q) 8) = s • W6 (swp q) - W6 (swp p)) -/ exact geo0.g _ (a p hp).1 _ (a q hq).1 x y
  --> x : V3  ⊢ ∑ p ∈ range 6, hy p * (W6 (swp p) ⬝ᵥ x) ^ 2 = x ⬝ᵥ x
  · rw [← geo0.y]; simp [sum_range_succ, swp, hy, shr, Numerics.snd, Numerics.im]; ring
lemma rr2 (u y) : rr u y^2 = sn u (co y) := sq_sqrt (sn0 _ _)
lemma nrn (u v y) : ∑ i, nr u i y * nr v i y = (u ⬝ᵥ v)*(∑ k, (u ⬝ᵥ co y k)*(v ⬝ᵥ co y k))*((rr u y)⁻¹*(rr v y)⁻¹) := by
  rw [dotProduct]; simp only [nr, nv, Fintype.sum_prod_type, Fin.sum_univ_three]; ring
lemma nry (u y) : ∑ i, nr u i y * y i = rr u y := by
  trans rr u y^2*(rr u y)⁻¹
  --> ⊢ ∑ i, nr u i y * y.ofLp i = rr u y ^ 2 * (rr u y)⁻¹
  · simp only [rr2, sn, nr, nv, dotProduct, co_ap, Fintype.sum_prod_type, Fin.sum_univ_three]; ring
  --> ⊢ rr u y ^ 2 * (rr u y)⁻¹ = rr u y
  · simp [sq]
def Inq (w : ℕ → V3) (f : ℕ → E → ℝ) (τ : E → ℝ) (y : E) : Prop :=
  ∑ i, (τ y * (∑ p ∈ range 6, f p y * nr (w p) i y) - τ y * om * y i - pd τ i y)^2 ≤
  (1-τ y^2) * (∑ p ∈ range 6, (2*sc*chq p*(rr (w p) y)⁻¹ + ∑ i, pd (f p) i y * nr (w p) i y + 2*(w p ⬝ᵥ w p)*((rr (w p) y)⁻¹ * f p y)) - ∑ i, (∑ p ∈ range 6, f p y * nr (w p) i y)^2 - 2*rho + 4*om*τ y^2)
def tl (c : ℕ) (r : ℕ → ℝ) (k : ℕ) := ∑ p ∈ range 6, ci c k p * r p
lemma bil (n : ℕ → I9 → ℝ) (a b : ℕ → ℝ) : ∑ i, (∑ p ∈ range 6, a p*n p i)*(∑ p ∈ range 6, b p*n p i) = ∑ p ∈ range 6, ∑ q ∈ range 6, (∑ i, n p i*n q i)*(a p*b q) := by
  simp only [sum_mul_sum]; simp only [Finset.sum_mul]
  --> ⊢ ∑ x, ∑ i ∈ range 6, ∑ j ∈ range 6, a i * n i x * (b j * n j x) = ∑ x ∈ range 6, ∑ x_1 ∈ range 6, ∑ i, n x i * n x_1 i * (a x * b x_1)
  rw [sum_comm]; refine sum_congr rfl fun p _ => ?_
  --> p : ℕ;  x✝ : p ∈ range 6
  --> ⊢ ∑ x, ∑ j ∈ range 6, a p * n p x * (b j * n j x) = ∑ x ∈ range 6, ∑ i, n p i * n x i * (a p * b x)
  rw [sum_comm]; /-> ⊢ ∑ y ∈ range 6, ∑ x, a p * n p x * (b y * n y x) = ∑ x ∈ range 6, ∑ i, n p i * n x i * (a p * b x) -/ exact sum_congr rfl fun p _ => sum_congr rfl fun _ _ => by ring
set_option maxHeartbeats 4000000 in
lemma cone (F : Facts) {c} (hc : c < 2) {w} (G : Geo w) {y} (r0 : ∀ p, 0 < rr (w p) y) {t} (ht : t = tl c fun p => rr (w p) y) (t0 : ∀ k < 6, 0 ≤ t k) {f : ℕ → E → ℝ} {τ}
    (hf : ∀ p < 6, f p y = ph c t p 6 ∧ ∀ i, pd (f p) i y = ∑ k ∈ range 6, ph c t p k * tl c (fun p => nr (w p) i y) k)
    (hτ : τ y = TT c t 6 ∧ ∀ i, pd τ i y = ∑ k ∈ range 6, TT c t k * tl c (fun p => nr (w p) i y) k) : Inq w f τ y := by
  have hr (p) (h : p < 6) : rv c t p = rr (w p) y := by
    rw [ht]; clear hf hτ ht
    --> ⊢ rv c (tl c fun p => rr (w p) y) p = rr (w p) y
    interval_cases c <;> interval_cases p <;> simp [rv, tl, sum_range_succ, c7, var, ci, ci2] <;> ring
  have r6 : rv c t 6 = 1 := rfl
  have rn (p) := (r0 p).ne'
  --> rn : ∀ (p : ℕ), rr (w p) y ≠ 0
  obtain ⟨g, hg⟩ : ∃ g : ℕ → ℕ → ℝ, ∀ p q, ∑ i, nr (w p) i y * nr (w q) i y = g p q := ⟨_, fun _ _ => rfl⟩
  have := r0 0; have := r0 1; have := r0 2; have := r0 3; have := r0 4; have := r0 5
  --> this✝⁴ : 0 < rr (w 0) y;  this✝³ : 0 < rr (w 1) y;  this✝² : 0 < rr (w 2) y;  this✝¹ : 0 < rr (w 3) y
  --> this✝ : 0 < rr (w 4) y;  this : 0 < rr (w 5) y
  have A := alg F hc t0 (g := g) (D := ∏ p ∈ range 6, rr (w p) y) (prod_pos fun p _ => r0 p) (by simp [Kv, ko, hr, prod_range_succ]; ring) (fun p hp q hq => by
    --> p : ℕ;  hp : p < 6;  q : ℕ;  hq : q < 6
    --> ⊢ gg p q * Kv (rv c t) (6 * p + q) = (∏ p ∈ range 6, rr (w p) y) * g p q
    rw [← hg, nrn]
    --> ⊢ gg p q * Kv (rv c t) (6 * p + q) = (∏ p ∈ range 6, rr (w p) y) * ((w p ⬝ᵥ w q * ∑ k, w p ⬝ᵥ co y k * w q ⬝ᵥ co y k) * ((rr (w p) y)⁻¹ * (rr (w q) y)⁻¹))
    by_cases a : p = q
    --> a : p = q
    · subst a
      --> hq : p < 6
      --> ⊢ gg p p * Kv (rv c t) (6 * p + p) = (∏ p ∈ range 6, rr (w p) y) * ((w p ⬝ᵥ w p * ∑ k, w p ⬝ᵥ co y k * w p ⬝ᵥ co y k) * ((rr (w p) y)⁻¹ * (rr (w p) y)⁻¹))
      rw [G.d p hp, show ∑ k, (w p ⬝ᵥ co y k)*(w p ⬝ᵥ co y k) = rr (w p) y^2 by rw [rr2]; /-> ⊢ ∑ k, w p ⬝ᵥ co y k * w p ⬝ᵥ co y k = sn (w p) (co y) -/ simp only [sn, sq]]
      --> ⊢ gg p p * Kv (rv c t) (6 * p + p) = (∏ p ∈ range 6, rr (w p) y) * (gg p p * rr (w p) y ^ 2 * ((rr (w p) y)⁻¹ * (rr (w p) y)⁻¹))
      interval_cases p <;> simp [Kv, ko, hr, prod_range_succ] <;> field_simp
    --> a : ¬p = q
    by_cases b : p+q = 5
    --> b : p + q = 5
    · obtain rfl : q = 5-p := by omega
      --> ⊢ gg p (5 - p) * Kv (rv c t) (6 * p + (5 - p)) = (∏ p ∈ range 6, rr (w p) y) * ((w p ⬝ᵥ w (5 - p) * ∑ k, w p ⬝ᵥ co y k * w (5 - p) ⬝ᵥ co y k) * ((rr (w p) y)⁻¹ * (rr (w (5 - p)) y)⁻¹))
      rw [G.o p hp]; /-> ⊢ … = (∏ p ∈ range 6, rr (w p) y) * ((0 * …) * …) -/ interval_cases p <;> simp [gg, shr, Numerics.im]
    --> b : ¬p + q = 5
    obtain ⟨s, s2, d, e⟩ := G.g p hp q hq a b
    --> s : ℝ;  s2 : s ^ 2 = 1;  d : w p ⬝ᵥ w q = 2 * s * gg p q
    --> e : w (ko (6 * p + q) 8) = w p - s • w q ∨ w (ko (6 * p + q) 8) = s • w q - w p
    rw [show (w p ⬝ᵥ w q)*(∑ k, (w p ⬝ᵥ co y k)*(w q ⬝ᵥ co y k)) = gg p q*(rr (w p) y^2+s^2*rr (w q) y^2-rr (w (ko (6*p+q) 8)) y^2) by
      rcases e with e | e <;> simp only [rr2, sn, d, e, sub_dotProduct, smul_dotProduct, smul_eq_mul, Fin.sum_univ_three] <;> ring, s2]
    --> ⊢ gg p q * Kv (rv c t) (6 * p + q) = (∏ p ∈ range 6, rr (w p) y) * (gg p q * (rr (w p) y ^ 2 + 1 * rr (w q) y ^ 2 - rr (w (ko (6 * p + q) 8)) y ^ 2) * ((rr (w p) y)⁻¹ * (rr (w q) y)⁻¹))
    clear e d
    interval_cases p <;> interval_cases q <;> first | (exfalso; omega) | (simp [Kv, ko, hr, prod_range_succ]; field_simp))
    (fun p hp => by interval_cases p <;> simp [Kv, ko, hr, r6, prod_range_succ] <;> field_simp)
  --> A : 4 * om * TT c t 6 ^ 4 ≤ La c t g - FF c t g + TT c t 6 ^ 2 * (AV c t - La c t g) + ∑ k ∈ range 6, (TT c t 6 * TT c t k * (2 * FG c t g k - 2 * om * t k) - ∑ l ∈ range 6, TT c t k * TT c t l * GG c g k l)
  have L : ∑ p ∈ range 6, (2*sc*chq p*(rr (w p) y)⁻¹ + ∑ i, pd (f p) i y * nr (w p) i y + 2*(w p ⬝ᵥ w p)*((rr (w p) y)⁻¹ * f p y)) = La c t g + 2*rho := by
    rw [La, add_right_comm, sub_add_cancel, sum_comm, ← sum_add_distrib]
    --> ⊢ … = ∑ x ∈ range 6, (∑ x_1 ∈ range 6, gc c g x_1 x * ph c t x x_1 + (rv c t x)⁻¹ * (2 * gg x x * ph c t x 6 + 2 * sc * chq x))
    refine sum_congr rfl fun p h => ?_
    --> p : ℕ;  h : p ∈ range 6
    --> ⊢ … + … = ∑ x ∈ range 6, gc c g x p * ph c t p x + (rv c t p)⁻¹ * (2 * gg p p * ph c t p 6 + 2 * sc * chq p)
    have h := mem_range.1 h
    --> h : p < 6
    have e : ∑ i, pd (f p) i y * nr (w p) i y = ∑ k ∈ range 6, gc c g k p * ph c t p k := by
      simp only [(hf p h).2, gc, tl, ← hg, Finset.sum_mul, Finset.mul_sum]
      --> ⊢ ∑ x, ∑ x_1 ∈ range 6, ∑ i ∈ range 6, ph c t p x_1 * (ci c x_1 i * nr (w i) x y) * nr (w p) x y = ∑ x ∈ range 6, ∑ x_1 ∈ range 6, ∑ i, ci c x x_1 * (nr (w x_1) i y * nr (w p) i y) * ph c t p x
      rw [sum_comm]; refine sum_congr rfl fun p _ => ?_
      --> h✝ : p✝ ∈ range 6;  h : p✝ < 6
      --> ⊢ ∑ x, ∑ i ∈ range 6, ph c t p✝ p * (ci c p i * nr (w i) x y) * nr (w p✝) x y = ∑ x ∈ range 6, ∑ i, ci c p x * (nr (w x) i y * nr (w p✝) i y) * ph c t p✝ p
      rw [sum_comm]; /-> ⊢ ∑ y_1 ∈ range 6, ∑ x, ph c t p✝ p * (ci c p y_1 * nr (w y_1) x y) * nr (w p✝) x y = … -/ exact sum_congr rfl fun p _ => sum_congr rfl fun _ _ => by ring
    rw [e, G.d p h, hr p h, (hf p h).1]; /-> ⊢ 2 * sc * chq p * (rr (w p) y)⁻¹ + ∑ k ∈ range 6, gc c g k p * ph c t p k + 2 * gg p p * ((rr (w p) y)⁻¹ * ph c t p 6) = … + (rr (w p) y)⁻¹ * … -/ ring
  have e (i) : ∑ p ∈ range 6, f p y * nr (w p) i y = ∑ p ∈ range 6, ph c t p 6 * nr (w p) i y := sum_congr rfl fun p h => by rw [(hf p (mem_range.1 h)).1]
  have B (a) := bil (fun p i => nr (w p) i y) a a
  --> B : ∀ (a : ℕ → ℝ), ∑ i, (∑ p ∈ range 6, a p * nr (w p) i y) * ∑ p ∈ range 6, a p * nr (w p) i y = ∑ p ∈ range 6, ∑ q ∈ range 6, (∑ i, nr (w p) i y * nr (w q) i y) * (a p * a q)
  simp only [hg] at B
  --> B : ∀ (a : ℕ → ℝ), … = ∑ x ∈ range 6, ∑ x_1 ∈ range 6, g x x_1 * (a x * a x_1)
  obtain ⟨a, ha⟩ : ∃ a : ℕ → ℝ, ∀ p, a p = TT c t 6*ph c t p 6 - ∑ k ∈ range 6, TT c t k*ci c k p := ⟨_, fun _ => rfl⟩
  have Y : ∑ i, y i^2 = ∑ p ∈ range 6, hy p*rr (w p) y^2 := by
    simp only [rr2, sn, Finset.mul_sum]
    --> ⊢ ∑ x, y.ofLp x ^ 2 = ∑ x ∈ range 6, ∑ i, hy x * (w x ⬝ᵥ co y i) ^ 2
    rw [sum_comm, Fintype.sum_prod_type_right]; simp only [G.y]; /-> ⊢ ∑ y_1, ∑ x, y.ofLp (x, y_1) ^ 2 = ∑ x, co y x ⬝ᵥ co y x -/ simp [dotProduct, sq]
  have s (i) : (τ y * (∑ p ∈ range 6, f p y * nr (w p) i y) - τ y * om * y i - pd τ i y)^2 = (∑ p ∈ range 6, a p*nr (w p) i y)*(∑ p ∈ range 6, a p*nr (w p) i y) - 2*TT c t 6*om*∑ p ∈ range 6, a p*(nr (w p) i y*y i) + (TT c t 6*om)^2*y i^2 := by
    trans (∑ p ∈ range 6, a p*nr (w p) i y - TT c t 6*om*y i)^2
    --> ⊢ … = (∑ p ∈ range 6, a p * nr (w p) i y - TT c t 6 * om * y.ofLp i) ^ 2
    · rw [e, hτ.1, hτ.2]; congr 1; simp only [ha, tl, sum_range_succ, sum_range_zero]; ring
    --> ⊢ (∑ p ∈ range 6, a p * nr (w p) i y - TT c t 6 * om * y.ofLp i) ^ 2 = …
    · simp only [sum_range_succ, sum_range_zero]; ring
  unfold Inq
  --> ⊢ ∑ i, (τ y * ∑ p ∈ range 6, f p y * nr (w p) i y - τ y * om * y.ofLp i - pd τ i y) ^ 2 ≤ (1 - τ y ^ 2) * (∑ p ∈ range 6, (2 * sc * chq p * (rr (w p) y)⁻¹ + ∑ i, pd (f p) i y * nr (w p) i y + 2 * w p ⬝ᵥ w p * ((rr (w p) y)⁻¹ * f p y)) - ∑ i, (∑ p ∈ range 6, f p y * nr (w p) i y) ^ 2 - 2 * rho + 4 * om * τ y ^ 2)
  rw [L]
  --> ⊢ … ≤ (1 - τ y ^ 2) * (La c t g + 2 * rho - … - 2 * rho + 4 * om * τ y ^ 2)
  simp only [s]
  --> ⊢ ∑ x, ((∑ p ∈ range 6, a p * nr (w p) x y) * ∑ p ∈ range 6, a p * nr (w p) x y - 2 * TT c t 6 * om * ∑ x_1 ∈ range 6, a x_1 * (nr (w x_1) x y * y.ofLp x) + (TT c t 6 * om) ^ 2 * y.ofLp x ^ 2) ≤ …
  simp only [e, sq (∑ _ ∈ range 6, _), sum_add_distrib, sum_sub_distrib, B]
  --> ⊢ ∑ x ∈ range 6, ∑ x_1 ∈ range 6, g x x_1 * (a x * a x_1) - ∑ x, … + ∑ x, (TT c t 6 * om) ^ 2 * y.ofLp x ^ 2 ≤ (1 - τ y ^ 2) * (La c t g + 2 * rho - ∑ x ∈ range 6, ∑ x_1 ∈ range 6, g x x_1 * (ph c t x 6 * ph c t x_1 6) - 2 * rho + 4 * om * τ y ^ 2)
  rw [← Finset.mul_sum, ← Finset.mul_sum, Y, sum_comm (s := univ), hτ.1]
  --> ⊢ … - 2 * TT c t 6 * om * ∑ y_1 ∈ range 6, ∑ x, a y_1 * (nr (w y_1) x y * y.ofLp x) + (TT c t 6 * om) ^ 2 * ∑ p ∈ range 6, hy p * rr (w p) y ^ 2 ≤ (1 - TT c t 6 ^ 2) * (… + 4 * om * TT c t 6 ^ 2)
  simp only [← Finset.mul_sum, nry]
  --> ⊢ … - 2 * TT c t 6 * om * ∑ x ∈ range 6, a x * rr (w x) y + … ≤ …
  refine sub_nonneg.1 ((sub_nonneg.2 A).trans_eq ?_)
  --> ⊢ La c t g - FF c t g + TT c t 6 ^ 2 * (AV c t - La c t g) + ∑ k ∈ range 6, (TT c t 6 * TT c t k * (2 * FG c t g k - 2 * om * t k) - ∑ l ∈ range 6, TT c t k * TT c t l * GG c g k l) - 4 * om * TT c t 6 ^ 4 = … - (∑ x ∈ range 6, ∑ x_1 ∈ range 6, g x x_1 * (a x * a x_1) - 2 * TT c t 6 * om * ∑ x ∈ range 6, a x * rr (w x) y + (TT c t 6 * om) ^ 2 * ∑ p ∈ range 6, hy p * rr (w p) y ^ 2)
  have tk (k) : 2*om*t k = 2*om*tl c (fun p => rr (w p) y) k := by rw [ht]
  obtain ⟨b, hb⟩ : ∃ b : ℕ → ℝ, ∀ p, b p = ∑ k ∈ range 6, TT c t k*ci c k p := ⟨_, fun _ => rfl⟩
  have h1 (u : ℕ → ℝ) : ∑ k ∈ range 6, TT c t k*∑ q ∈ range 6, gc c g k q*u q = ∑ p ∈ range 6, ∑ q ∈ range 6, g p q*(b p*u q) := by
    simp only [hb, gc, sum_range_succ, sum_range_zero]; ring
  have h2 (k) : ∑ l ∈ range 6, TT c t k*TT c t l*GG c g k l = TT c t k*∑ q ∈ range 6, gc c g k q*b q := by
    simp only [hb, GG, sum_range_succ, sum_range_zero]; ring
  have h3 : ∑ k ∈ range 6, TT c t 6*TT c t k*(2*FG c t g k-2*om*t k) = 2*TT c t 6*(∑ k ∈ range 6, TT c t k*FG c t g k - om*∑ p ∈ range 6, b p*rr (w p) y) := by
    simp only [tk, hb, tl, sum_range_succ, sum_range_zero]; ring
  have gs (p q) : g p q = g q p := by simp only [← hg, mul_comm]
  simp only [sum_sub_distrib, h3, h2]
  --> ⊢ … + (2 * TT c t 6 * (∑ k ∈ range 6, TT c t k * FG c t g k - om * ∑ p ∈ range 6, b p * rr (w p) y) - ∑ x ∈ range 6, TT c t x * ∑ q ∈ range 6, gc c g x q * b q) - 4 * om * TT c t 6 ^ 4 = …
  simp only [FG, h1, ha, ← hb]
  --> ⊢ … + (2 * TT c t 6 * (∑ p ∈ range 6, ∑ q ∈ range 6, g p q * (b p * ph c t q 6) - …) - ∑ p ∈ range 6, ∑ q ∈ range 6, g p q * (b p * b q)) - 4 * om * TT c t 6 ^ 4 = … - (∑ x ∈ range 6, ∑ x_1 ∈ range 6, g x x_1 * ((TT c t 6 * ph c t x 6 - b x) * (TT c t 6 * ph c t x_1 6 - b x_1)) - 2 * TT c t 6 * om * ∑ x ∈ range 6, (TT c t 6 * ph c t x 6 - b x) * rr (w x) y + …)
  simp only [FF, AV, sum_range_succ, sum_range_zero]
  simp only [gs 1 0, gs 2 0, gs 2 1, gs 3 0, gs 3 1, gs 3 2, gs 4 0, gs 4 1, gs 4 2, gs 4 3, gs 5 0, gs 5 1, gs 5 2, gs 5 3, gs 5 4]
  simp only [hr, Nat.reduceLT]
  ring
end S
end

open MeasureTheory Real Filter Topology Matrix
noncomputable section
namespace S
open Finset Numerics
def t7 (r : ℕ → ℝ) (M : ℝ) : ℕ → ℝ
  | 0 => (r 0+r 1+r 2-M)/2 | 1 => (r 0+r 3+r 4-M)/2 | 2 => (r 1+r 3+r 5-M)/2 | 3 => (r 2+r 4+r 5-M)/2
  | 4 => (M-(r 0+r 5))/2 | 5 => (M-(r 1+r 4))/2 | _ => (M-(r 2+r 3))/2
def Mx (w : ℕ → V3) (y : E) := max (max (rr (w 0) y+rr (w 5) y) (rr (w 1) y+rr (w 4) y)) (rr (w 2) y+rr (w 3) y)
def Ph (p : ℕ) (t : ℕ → ℝ) := ∑ a ∈ range 4, bf 6 a (t 6)*∑ b ∈ range 4, bf 5 b (t 5)*∑ c ∈ range 4, bf 4 c (t 4)*∑ d ∈ range 4, bf 3 d (t 3)*∑ e ∈ range 4, bf 2 e (t 2)*∑ f ∈ range 4, bf 1 f (t 1)*∑ g ∈ range 4, bf 0 g (t 0)*f7 p a b c d e f g
def Ta (t : ℕ → ℝ) := ∏ v ∈ range 7, tf v (t v)
def Lf (Φ : (ℕ → ℝ) → ℝ) (w : ℕ → V3) (y : E) := Φ (t7 (fun p => rr (w p) y) (Mx w y))
def tv (x : Fin 7 → ℝ) := t7 (fun p => x (Fin.ofNat 7 p)) (x 6)
def Sm (Φ : (ℕ → ℝ) → ℝ) := ∀ x, (∀ v < 7, 0 ≤ tv x v) → ContDiffAt ℝ 1 (fun x => Φ (tv x)) x
def xv (w : ℕ → V3) (M : E → ℝ) (y : E) (p : Fin 7) : ℝ := if p = 6 then M y else rr (w p) y
lemma tvx (w M y) : tv (xv w M y) = t7 (fun p => rr (w p) y) (M y) := by funext v; unfold tv t7; /-> v : ℕ  ⊢ (long) -/ split <;> rfl
lemma tvc (v) : ContDiff ℝ 1 fun x => tv x v := by unfold tv t7; split <;> fun_prop
lemma smT : Sm Ta := fun x _ => contDiffAt_prod fun v _ => by
  --> ⊢ ContDiffAt ℝ 1 (fun x => tf v (tv x v)) x
  have : ContDiff ℝ 1 (tf v) := contDiff_one_iff_deriv.2 ⟨fun t => (dtf v t).differentiableAt, by rw [funext fun t => (dtf v t).deriv]; unfold td; /-> ⊢ Continuous fun t => 2 * max (1 - t / tc v) 0 * -(1 / tc v) * (tp v 0 + tp v 1 * t) + max (1 - t / tc v) 0 ^ 2 * (tp v 1 * 1) -/ fun_prop⟩
  exact (this.comp (tvc v)).contDiffAt
lemma smP (F : Facts) (p) : Sm (Ph p) := fun x h => by
  --> ⊢ ContDiffAt ℝ 1 (fun x => Ph p (tv x)) x
  have b (v) (hv : v < 7) (j) : ContDiffAt ℝ 1 (fun x => bf v j (tv x v)) x :=
    ((tvc v).pow j).contDiffAt.div (((contDiff_const.mul (tvc v)).add contDiff_const).pow 3).contDiffAt (pow_pos (zp F hv (h v hv)) 3).ne'
  unfold Ph
  --> ⊢ ContDiffAt ℝ 1 (fun x => ∑ a ∈ range 4, bf 6 a (tv x 6) * ∑ b ∈ range 4, bf 5 b (tv x 5) * ∑ c ∈ range 4, bf 4 c (tv x 4) * ∑ d ∈ range 4, bf 3 d (tv x 3) * ∑ e ∈ range 4, bf 2 e (tv x 2) * ∑ f ∈ range 4, bf 1 f (tv x 1) * ∑ g ∈ range 4, bf 0 g (tv x 0) * f7 p a b c d e f g) x
  iterate 7 refine ContDiffAt.sum fun _ _ => (b _ (by omega) _).mul ?_
  --> x✝¹² : x✝¹³ ∈ range 4;  x✝¹⁰ : x✝¹¹ ∈ range 4;  x✝⁸ : x✝⁹ ∈ range 4;  x✝⁶ : x✝⁷ ∈ range 4
  --> x✝⁴ : x✝⁵ ∈ range 4;  x✝² : x✝³ ∈ range 4;  x✝ : x✝¹ ∈ range 4
  --> ⊢ ContDiffAt ℝ 1 (fun x => f7 p x✝¹³ x✝¹¹ x✝⁹ x✝⁷ x✝⁵ x✝³ x✝¹) x
  exact contDiffAt_const
def vl3 (u : V3) (y : E) : Space := WithLp.toLp 2 fun k => u ⬝ᵥ co y k
lemma rrn (u y) : rr u y = ‖vl3 u y‖ := by simp [rr, sn, EuclideanSpace.norm_eq, vl3]
lemma llr (u) : LL (rr u) := by
  rw [funext (rrn u)]
  --> ⊢ LL fun x => ‖vl3 u x‖
  exact lipschitzWith_one_norm.locallyLipschitz.comp (ContDiff.locallyLipschitz (𝕂 := ℝ) (f := vl3 u) (contDiff_euclidean.2 fun k => cd_lin u k))
lemma llM (w) : LL (Mx w) := (((llr _).add (llr _)).max ((llr _).add (llr _))).max ((llr _).add (llr _))
def Tp (w : ℕ → V3) := ∀ y, ∀ v < 7, 0 ≤ t7 (fun p => rr (w p) y) (Mx w y) v
lemma tp0 : Tp W6 := fun y v h => by
  --> ⊢ 0 ≤ t7 (fun p => rr (W6 p) y) (Mx W6 y) v
  let X (i : Fin 4) := vl3 (fun a => (![![0,mu,1],![1,0,0],![-1,0,0],![0,1,0]] : Fin 4 → V3) i a * kk a) y
  have e : rr (W6 0) y = dist (X 0) (X 1) ∧ rr (W6 1) y = dist (X 0) (X 2) ∧ rr (W6 2) y = dist (X 0) (X 3) ∧ rr (W6 3) y = dist (X 1) (X 2) ∧ rr (W6 4) y = dist (X 1) (X 3) ∧ rr (W6 5) y = dist (X 2) (X 3) := by
    refine ⟨?_, ?_, ?_, ?_, ?_, ?_⟩ <;> rw [rrn, dist_eq_norm] <;> congr 1 <;> ext k <;> simp [X, vl3, W6, ww, wr, dotProduct, Fin.sum_univ_three] <;> ring
  have T (i j k) := And.intro (dist_triangle (X i) (X j) (X k)) (And.intro (dist_triangle_left (X j) (X k) (X i)) (dist_triangle_right (X i) (X j) (X k)))
  --> T : ∀ (i j k : Fin 4), dist (X i) (X k) ≤ dist (X i) (X j) + dist (X j) (X k) ∧ dist (X j) (X k) ≤ dist (X i) (X j) + dist (X i) (X k) ∧ dist (X i) (X j) ≤ dist (X i) (X k) + dist (X j) (X k)
  obtain ⟨_, _, _⟩ := T 0 1 2; obtain ⟨_, _, _⟩ := T 0 1 3; obtain ⟨_, _, _⟩ := T 0 2 3; obtain ⟨_, _, _⟩ := T 1 2 3
  --> left✝⁷ : dist (X 0) (X 2) ≤ dist (X 0) (X 1) + dist (X 1) (X 2)
  --> left✝⁶ : dist (X 1) (X 2) ≤ dist (X 0) (X 1) + dist (X 0) (X 2)
  --> right✝³ : dist (X 0) (X 1) ≤ dist (X 0) (X 2) + dist (X 1) (X 2)
  --> left✝⁵ : dist (X 0) (X 3) ≤ dist (X 0) (X 1) + dist (X 1) (X 3)
  --> left✝⁴ : dist (X 1) (X 3) ≤ dist (X 0) (X 1) + dist (X 0) (X 3)
  --> right✝² : dist (X 0) (X 1) ≤ dist (X 0) (X 3) + dist (X 1) (X 3)
  --> left✝³ : dist (X 0) (X 3) ≤ dist (X 0) (X 2) + dist (X 2) (X 3)
  --> left✝² : dist (X 2) (X 3) ≤ dist (X 0) (X 2) + dist (X 0) (X 3)
  --> right✝¹ : dist (X 0) (X 2) ≤ dist (X 0) (X 3) + dist (X 2) (X 3)
  --> left✝¹ : dist (X 1) (X 3) ≤ dist (X 1) (X 2) + dist (X 2) (X 3)
  --> left✝ : dist (X 2) (X 3) ≤ dist (X 1) (X 2) + dist (X 1) (X 3)
  --> right✝ : dist (X 1) (X 2) ≤ dist (X 1) (X 3) + dist (X 2) (X 3)
  interval_cases v <;> simp only [t7, Mx, e, max_def] <;> split_ifs <;> linarith
lemma llf {Φ} (h : Sm Φ) : LL (Lf Φ W6) := fun y => by
  --> ⊢ ∃ K, ∃ t ∈ 𝓝 y, LipschitzOnWith K (Lf Φ W6) t
  have l (p) : LL fun y => xv W6 (Mx W6) y p := by unfold xv; split; /-> h✝ : p = 6  ⊢ LL fun y => Mx W6 y -/ exacts [llM _, llr _]
  choose K s hs hK using fun p => l p y
  --> K : Fin 7 → NNReal;  s : Fin 7 → Set E;  hs : ∀ (p : Fin 7), s p ∈ 𝓝 y
  --> hK : ∀ (p : Fin 7), LipschitzOnWith (K p) (fun y => xv W6 (Mx W6) y p) (s p)
  have L : LipschitzOnWith (univ.sup K) (xv W6 (Mx W6)) (⋂ p, s p) := fun a ha b hb => edist_pi_le_iff.2 fun p =>
    (hK p).weaken (le_sup (mem_univ p)) (Set.mem_iInter.1 ha p) (Set.mem_iInter.1 hb p)
  obtain ⟨C, u, hu, H⟩ := (h (xv W6 (Mx W6) y) (by rw [tvx]; exact tp0 y)).exists_lipschitzOnWith
  --> C : NNReal;  u : Set (Fin 7 → ℝ);  hu : u ∈ 𝓝 (xv W6 (Mx W6) y)
  --> H : LipschitzOnWith C (fun x => Φ (tv x)) u
  have := H.comp (L.mono (Set.inter_subset_left (t := xv W6 (Mx W6) ⁻¹' u))) fun _ h => h.2
  --> this : LipschitzOnWith (C * univ.sup K) ((fun x => Φ (tv x)) ∘ xv W6 (Mx W6)) ((⋂ p, s p) ∩ xv W6 (Mx W6) ⁻¹' u)
  simp only [Function.comp_def, tvx] at this
  --> this : LipschitzOnWith (C * univ.sup K) (fun x => Φ (t7 (fun p => rr (W6 p) x) (Mx W6 x))) ((⋂ p, s p) ∩ xv W6 (Mx W6) ⁻¹' u)
  exact ⟨_, _, inter_mem (iInter_mem.2 hs) ((continuous_pi fun p => (l p).c).continuousAt hu), this⟩
def ex7 (c : ℕ) (t : ℕ → ℝ) (v : ℕ) := if v = 4+2*c then 0 else if v < 4+2*c then t v else t (v-1)
lemma t7e {c} (hc : c < 2) (r : ℕ → ℝ) (v) (h : v < 7) : t7 r (r (2*c)+r (5-2*c)) v = ex7 c (tl c r) v := by
  interval_cases c <;> interval_cases v <;> simp [t7, ex7, tl, sum_range_succ, ci, ci2] <;> ring
lemma tang {Φ} (h : Sm Φ) {w} (T : Tp w) {y} (r : ∀ p, DifferentiableAt ℝ (rr (w p)) y) (d : DifferentiableAt ℝ (Mx w) y) {M} (m : DifferentiableAt ℝ M y) (e : Mx w y = M y) (l : ∀ y, M y ≤ Mx w y) (i) :
    pd (Lf Φ w) i y = pd (fun y => Φ (t7 (fun p => rr (w p) y) (M y))) i y := by
  have z := sub_eq_zero.1 (IsLocalMin.hasFDerivAt_eq_zero (Eventually.of_forall fun x => by simp [e, l x]) (d.hasFDerivAt.sub m.hasFDerivAt))
  --> z : fderiv ℝ (Mx w) y = fderiv ℝ M y
  have D := ((h (xv w (Mx w) y) (by rw [tvx]; exact T y)).differentiableAt one_ne_zero).hasFDerivAt
  --> D : HasFDerivAt (fun x => Φ (tv x)) (fderiv ℝ (fun x => Φ (tv x)) (xv w (Mx w) y)) (xv w (Mx w) y)
  have X {N} (n : HasFDerivAt N (fderiv ℝ M y) y) : HasFDerivAt (xv w N) (ContinuousLinearMap.pi fun p : Fin 7 => if p = 6 then fderiv ℝ M y else fderiv ℝ (rr (w p)) y) y :=
    hasFDerivAt_pi.2 fun p => by unfold xv; split; /-> N : E → ℝ;  n : HasFDerivAt N (fderiv ℝ M y) y;  p : Fin 7;  h✝ : p = 6  ⊢ HasFDerivAt (fun x => N x) (fderiv ℝ M y) y -/ exacts [n, (r p).hasFDerivAt]
  have a := D.comp y (X (z ▸ d.hasFDerivAt))
  --> a : HasFDerivAt ((fun x => Φ (tv x)) ∘ xv w (Mx w)) (fderiv ℝ (fun x => Φ (tv x)) (xv w (Mx w) y) ∘SL ContinuousLinearMap.pi fun p => if p = 6 then fderiv ℝ M y else fderiv ℝ (rr (w ↑p)) y) y
  have x : xv w (Mx w) y = xv w M y := by unfold xv; /-> ⊢ (fun p => if p = 6 then Mx w y else rr (w ↑p) y) = fun p => if p = 6 then M y else rr (w ↑p) y -/ rw [e]
  rw [x] at D a
  --> D : HasFDerivAt (fun x => Φ (tv x)) (fderiv ℝ (fun x => Φ (tv x)) (xv w M y)) (xv w M y)
  --> a : HasFDerivAt ((fun x => Φ (tv x)) ∘ xv w (Mx w)) (fderiv ℝ (fun x => Φ (tv x)) (xv w M y) ∘SL …) y
  have b := D.comp y (X m.hasFDerivAt)
  --> b : HasFDerivAt ((fun x => Φ (tv x)) ∘ xv w M) (fderiv ℝ (fun x => Φ (tv x)) (xv w M y) ∘SL ContinuousLinearMap.pi fun p => if p = 6 then fderiv ℝ M y else fderiv ℝ (rr (w ↑p)) y) y
  simp only [Function.comp_def, tvx] at a b
  --> a : HasFDerivAt (fun x => Φ (t7 (fun p => rr (w p) x) (Mx w x))) … y
  --> b : HasFDerivAt (fun x => Φ (t7 (fun p => rr (w p) x) (M x))) … y
  unfold pd Lf; /-> ⊢ (fderiv ℝ (fun y => Φ (t7 (fun p => rr (w p) y) (Mx w y))) y) (ee i) = (fderiv ℝ … y) (ee i) -/ rw [a.fderiv, b.fderiv]
lemma sb0 (v) (f : ℕ → ℝ) : ∑ a ∈ range 4, bf v a 0*f a = f 0 := by simp [sum_range_succ, bf]
lemma scg {a f g : ℕ → ℝ} (h : ∀ i < 4, f i = g i) : ∑ i ∈ range 4, a i*f i = ∑ i ∈ range 4, a i*g i := sum_congr rfl fun i k => by rw [h i (mem_range.1 k)]
lemma cone2 (F : Facts) (c) (hc : c < 2) {w} (G : Geo w) (T : Tp w) {y} (r0 : ∀ p, 0 < sn (w p) (co y)) (d : DifferentiableAt ℝ (Mx w) y) (e : Mx w y = rr (w (2*c)) y+rr (w (5-2*c)) y) :
    Inq w (fun p => Lf (Ph p) w) (Lf Ta w) y := by
  have r (p) : DifferentiableAt ℝ (rr (w p)) y := (hg_rr (r0 p)).choose_spec.1.differentiableAt
  have t0 (k) (h : k < 6) : 0 ≤ tl c (fun p => rr (w p) y) k := by
    refine (T y _ (var7 (c := c) h)).trans_eq ?_
    --> ⊢ t7 (fun p => rr (w p) y) (Mx w y) (var c k) = tl c (fun p => rr (w p) y) k
    rw [e, t7e hc (fun p => rr (w p) y) _ (var7 h)]
    --> ⊢ ex7 c (tl c fun p => rr (w p) y) (var c k) = tl c (fun p => rr (w p) y) k
    interval_cases c <;> interval_cases k <;> rfl
  have tg {Φ} (h : Sm Φ) := tang h T r d (M := fun y => rr (w (2*c)) y+rr (w (5-2*c)) y) ((r _).add (r _)) e fun y => by interval_cases c <;> simp [Mx]
  --> tg : ∀ {Φ : (ℕ → ℝ) → ℝ}, Sm Φ → ∀ (i : I9), pd (Lf Φ w) i y = pd (fun y => Φ (t7 (fun p => rr (w p) y) (rr (w (2 * c)) y + rr (w (5 - 2 * c)) y))) i y
  have ht (k) : HG (fun y => tl c (fun p => rr (w p) y) k) (fun i => tl c (fun p => nr (w p) i y) k) y := HG.sum _ fun p => (hg_rr (r0 p)).cm _
  refine cone F hc G (fun p => sqrt_pos.2 (r0 p)) rfl t0 (fun p hp => ?_) ?_
  --> p : ℕ;  hp : p < 6
  --> ⊢ Lf (Ph p) w y = ph c (tl c fun p => rr (w p) y) p 6 ∧ ∀ (i : I9), pd (Lf (Ph p) w) i y = ∑ k ∈ range 6, ph c (tl c fun p => rr (w p) y) p k * tl c (fun p => nr (w p) i y) k
  · have a (y) : Ph p (t7 (fun p => rr (w p) y) (rr (w (2*c)) y+rr (w (5-2*c)) y)) = ev (fun k i => bf (var c k) i (tl c (fun p => rr (w p) y) k)) 4 6 (f6 c p) := by
      simp (disch := omega) only [Ph, t7e hc fun p => rr (w p) y]
      have H := F.2.2.2.2.2.2.2.1 p hp
      --> H : ∀ i5 < 4, ∀ i4 < 4, ∀ i3 < 4, ∀ i2 < 4, ∀ i1 < 4, ∀ i0 < 4, f6 0 p ((((((0 * 4 + i0) * 4 + i1) * 4 + i2) * 4 + i3) * 4 + i4) * 4 + i5) = f7 p i5 i4 0 i3 i2 i1 i0 ∧ f6 1 p ((((((0 * 4 + i0) * 4 + i1) * 4 + i2) * 4 + i3) * 4 + i4) * 4 + i5) = f7 p 0 i5 i4 i3 i2 i1 i0
      --> ⊢ (long)
      interval_cases c <;> simp only [show ∀ t, ex7 0 t 4 = 0 from fun _ => rfl, show ∀ t, ex7 1 t 6 = 0 from fun _ => rfl, sb0]
      --> hc : 0 < 2;  e : Mx w y✝ = rr (w (2 * 0)) y✝ + rr (w (5 - 2 * 0)) y✝
      --> t0 : ∀ k < 6, 0 ≤ tl 0 (fun p => rr (w p) y✝) k
      --> tg : ∀ {Φ : (ℕ → ℝ) → ℝ}, Sm Φ → ∀ (i : I9), pd (Lf Φ w) i y✝ = pd (fun y => Φ (t7 (fun p => rr (w p) y) (rr (w (2 * 0)) y + rr (w (5 - 2 * 0)) y))) i y✝
      --> ht : ∀ (k : ℕ), HG (fun y => tl 0 (fun p => rr (w p) y) k) (fun i => tl 0 (fun p => nr (w p) i y✝) k) y✝
      --> ⊢ (long)
      · exact scg fun a ha => scg fun b hb => scg fun c hc => scg fun d hd => scg fun e he => scg fun f hf => (H a ha b hb c hc d hd e he f hf).1.symm
      --> hc : 1 < 2;  e : Mx w y✝ = rr (w (2 * 1)) y✝ + rr (w (5 - 2 * 1)) y✝
      --> t0 : ∀ k < 6, 0 ≤ tl 1 (fun p => rr (w p) y✝) k
      --> tg : ∀ {Φ : (ℕ → ℝ) → ℝ}, Sm Φ → ∀ (i : I9), pd (Lf Φ w) i y✝ = pd (fun y => Φ (t7 (fun p => rr (w p) y) (rr (w (2 * 1)) y + rr (w (5 - 2 * 1)) y))) i y✝
      --> ht : ∀ (k : ℕ), HG (fun y => tl 1 (fun p => rr (w p) y) k) (fun i => tl 1 (fun p => nr (w p) i y✝) k) y✝
      --> ⊢ (long)
      · exact scg fun a ha => scg fun b hb => scg fun c hc => scg fun d hd => scg fun e he => scg fun f hf => (H a ha b hb c hc d hd e he f hf).2.symm
    refine ⟨by rw [Lf, e, a]; rfl, fun i => ?_⟩
    --> i : I9
    simp only [tg (smP F p), a]
    --> ⊢ pd (fun y => ev (fun k i => bf (var c k) i (tl c (fun p => rr (w p) y) k)) 4 6 (f6 c p)) i y = …
    exact (hg_ev (B := fun k => bf (var c k)) ht (fun k h j => dbf (zp F (var7 h) (t0 k h)) j) 4 (f6 c p)).pd i
  --> ⊢ Lf Ta w y = TT c (tl c fun p => rr (w p) y) 6 ∧ ∀ (i : I9), pd (Lf Ta w) i y = ∑ k ∈ range 6, TT c (tl c fun p => rr (w p) y) k * tl c (fun p => nr (w p) i y) k
  · have a (y) : Ta (t7 (fun p => rr (w p) y) (rr (w (2*c)) y+rr (w (5-2*c)) y)) = ∏ k ∈ range 6, tf (var c k) (tl c (fun p => rr (w p) y) k) := by
      have z (v) : tf v 0 = tp v 0 := by simp [tf]
      simp (disch := omega) only [Ta, prod_range_succ, prod_range_zero, t7e hc fun p => rr (w p) y]
      interval_cases c <;> simp [ex7, var, z, F.2.2.2.2.1.2]
    refine ⟨by rw [Lf, e, a]; exact prod_congr rfl fun k h => (if_neg (mem_range.1 h).ne).symm, fun i => ?_⟩
    --> i : I9
    simp only [tg smT, a]
    --> ⊢ pd (fun y => ∏ k ∈ range 6, tf (var c k) (tl c (fun p => rr (w p) y) k)) i y = …
    simpa only [ev_1, TT] using (hg_ev (m := 6) (B := fun k _ => tf (var c k)) ht (fun k h j => dtf _ _) 1 fun _ => 1).pd i
lemma Mxs : Mx (fun p => W6 (swp p)) = Mx W6 := funext fun _ => congrArg₂ max (max_comm _ _) rfl
def s7 : ℕ → ℕ | 1 => 2 | 2 => 1 | 4 => 5 | 5 => 4 | v => v
lemma t7s (y M v) (h : v < 7) : t7 (fun p => rr (W6 (swp p)) y) M v = t7 (fun p => rr (W6 p) y) M (s7 v) := by
  interval_cases v <;> simp [t7, s7, swp] <;> ring
lemma scm {a b : ℕ → ℝ} {f g : ℕ → ℕ → ℝ} (h : ∀ i < 4, ∀ j < 4, f i j = g j i) : ∑ i ∈ range 4, a i*∑ j ∈ range 4, b j*f i j = ∑ j ∈ range 4, b j*∑ i ∈ range 4, a i*g j i := by
  rw [scg fun i hi => scg (h i hi)]; simp only [sum_range_succ, sum_range_zero]; ring
set_option maxHeartbeats 2000000 in
lemma cert (F : Facts) : Cert sc rho om := by
  refine ⟨fun p => Lf (Ph p) W6, Lf Ta W6, fun p => llf (smP F p), llf smT, fun y => by simp only [Lf, Mx, rr_neg], ?_⟩
  filter_upwards [(llM W6).ae, ae_all_iff.2 fun p => sn_ae (ww0 p)] with y d r
  --> y : E;  d : DifferentiableAt ℝ (Mx W6) y;  r : ∀ (i : Fin 6), 0 < sn (ww i) (co y)
  --> ⊢ Lf Ta W6 y ^ 2 < 1 ∧ ∑ i, (Lf Ta W6 y * ∑ p, Lf (Ph ↑p) W6 y * nr (ww p) i y - Lf Ta W6 y * om * y.ofLp i - pd (Lf Ta W6) i y) ^ 2 ≤ (1 - Lf Ta W6 y ^ 2) * (2 * sc * Vp y + ∑ p, (∑ i, pd (Lf (Ph ↑p) W6) i y * nr (ww p) i y + 2 * ww p ⬝ᵥ ww p * ((rr (ww p) y)⁻¹ * Lf (Ph ↑p) W6 y)) - ∑ i, (∑ p, Lf (Ph ↑p) W6 y * nr (ww p) i y) ^ 2 - 2 * rho + 4 * om * Lf Ta W6 y ^ 2)
  constructor
  --> ⊢ Lf Ta W6 y ^ 2 < 1
  · have : Lf Ta W6 y^4 < 1 := by
      rw [Lf, Ta, ← Finset.prod_pow]
      --> ⊢ ∏ x ∈ range 7, tf x (t7 (fun p => rr (W6 p) y) (Mx W6 y) x) ^ 4 < 1
      exact (prod_le_prod (fun _ _ => by positivity) fun v h => tmx F (mem_range.1 h) (tp0 y v (mem_range.1 h))).trans_lt F.2.2.2.2.1.1
    nlinarith only [this, sq_nonneg (Lf Ta W6 y^2-1)]
  --> ⊢ ∑ i, (Lf Ta W6 y * ∑ p, Lf (Ph ↑p) W6 y * nr (ww p) i y - Lf Ta W6 y * om * y.ofLp i - pd (Lf Ta W6) i y) ^ 2 ≤ (1 - Lf Ta W6 y ^ 2) * (2 * sc * Vp y + ∑ p, (∑ i, pd (Lf (Ph ↑p) W6) i y * nr (ww p) i y + 2 * ww p ⬝ᵥ ww p * ((rr (ww p) y)⁻¹ * Lf (Ph ↑p) W6 y)) - ∑ i, (∑ p, Lf (Ph ↑p) W6 y * nr (ww p) i y) ^ 2 - 2 * rho + 4 * om * Lf Ta W6 y ^ 2)
  have I : Inq W6 (fun p => Lf (Ph p) W6) (Lf Ta W6) y := by
    obtain e | e | e : Mx W6 y = rr (W6 0) y+rr (W6 5) y ∨ Mx W6 y = rr (W6 2) y+rr (W6 3) y ∨ Mx W6 y = rr (W6 1) y+rr (W6 4) y := by simp only [Mx, max_def]; split_ifs <;> simp
    · exact cone2 F 0 (by omega) geo0 tp0 (fun _ => r _) d e
    · exact cone2 F 1 (by omega) geo0 tp0 (fun _ => r _) d e
    have I := cone2 F 0 (by omega) geo1 (fun y v h => by rw [Mxs, t7s _ _ _ h]; exact tp0 y _ (by revert v; decide)) (y := y) (fun _ => r _) (by rwa [Mxs]) (by rw [Mxs]; /-> ⊢ Mx W6 y = rr (W6 (swp (2 * 0))) y + rr (W6 (swp (5 - 2 * 0))) y -/ exact e)
    --> I : Inq (fun p => W6 (swp p)) (fun p => Lf (Ph p) fun p => W6 (swp p)) (Lf Ta fun p => W6 (swp p)) y
    have s1 := F.2.2.2.2.2.1 0 (by omega)
    --> s1 : al (3 * 0 + 1) = al (3 * 0 + 2) ∧ tc (3 * 0 + 1) = tc (3 * 0 + 2) ∧ tp (3 * 0 + 1) 0 = tp (3 * 0 + 2) 0 ∧ tp (3 * 0 + 1) 1 = tp (3 * 0 + 2) 1
    have s2 := F.2.2.2.2.2.1 1 (by omega)
    --> s2 : al (3 * 1 + 1) = al (3 * 1 + 2) ∧ tc (3 * 1 + 1) = tc (3 * 1 + 2) ∧ tp (3 * 1 + 1) 0 = tp (3 * 1 + 2) 0 ∧ tp (3 * 1 + 1) 1 = tp (3 * 1 + 2) 1
    norm_num at s1 s2
    --> s1 : al 1 = al 2 ∧ tc 1 = tc 2 ∧ tp 1 0 = tp 2 0 ∧ tp 1 1 = tp 2 1
    --> s2 : al 4 = al 5 ∧ tc 4 = tc 5 ∧ tp 4 0 = tp 5 0 ∧ tp 4 1 = tp 5 1
    have u : tf 1 = tf 2 ∧ tf 4 = tf 5 ∧ bf 1 = bf 2 ∧ bf 4 = bf 5 := by unfold tf bf; /-> ⊢ ((fun t => max (1 - t / tc 1) 0 ^ 2 * (tp 1 0 + tp 1 1 * t)) = fun t => max (1 - t / tc 2) 0 ^ 2 * (tp 2 0 + tp 2 1 * t)) ∧ ((fun t => max (1 - t / tc 4) 0 ^ 2 * (tp 4 0 + tp 4 1 * t)) = fun t => max (1 - t / tc 5) 0 ^ 2 * (tp 5 0 + tp 5 1 * t)) ∧ ((fun j t => t ^ j / (al 1 * t + 1) ^ 3) = fun j t => t ^ j / (al 2 * t + 1) ^ 3) ∧ (fun j t => t ^ j / (al 4 * t + 1) ^ 3) = fun j t => t ^ j / (al 5 * t + 1) ^ 3 -/ simp only [s1, s2, and_self]
    have a : Lf Ta (fun p => W6 (swp p)) = Lf Ta W6 := by
      funext y; simp (disch := omega) only [Lf, Ta, Mxs, prod_range_succ, prod_range_zero, t7s, s7, u]; /-> d : DifferentiableAt ℝ (Mx W6) y✝;  r : ∀ (i : Fin 6), 0 < sn (ww i) (co y✝);  e : Mx W6 y✝ = rr (W6 1) y✝ + rr (W6 4) y✝;  I : Inq (fun p => W6 (swp p)) (fun p => Lf (Ph p) fun p => W6 (swp p)) (Lf Ta fun p => W6 (swp p)) y✝  ⊢ (long) -/ ring
    have b (p) (hp : p < 6) : Lf (Ph p) (fun p => W6 (swp p)) = Lf (Ph (swp p)) W6 := by
      funext y; simp (disch := omega) only [Lf, Ph, Mxs, t7s, s7, u]
      --> d : DifferentiableAt ℝ (Mx W6) y✝;  r : ∀ (i : Fin 6), 0 < sn (ww i) (co y✝)
      --> e : Mx W6 y✝ = rr (W6 1) y✝ + rr (W6 4) y✝
      --> I : Inq (fun p => W6 (swp p)) (fun p => Lf (Ph p) fun p => W6 (swp p)) (Lf Ta fun p => W6 (swp p)) y✝
      --> ⊢ (long)
      exact scg fun a ha => scm fun b hb c hc => scg fun d hd => scm fun e he f hf => scg fun g hg => (F.2.2.2.2.2.2.1 p hp a ha b hb c hc d hd e he f hf g hg).symm
    have s (H : (E → ℝ) → V3 → ℝ → ℝ) : ∑ p ∈ range 6, H (Lf (Ph p) fun p => W6 (swp p)) (W6 (swp p)) (chq p) = ∑ p ∈ range 6, H (Lf (Ph p) W6) (W6 p) (chq p) := by
      simp (disch := omega) only [sum_range_succ, sum_range_zero, b]; simp [swp, chq]; /-> ⊢ H (Lf (Ph 1) W6) (W6 1) (-1) + H (Lf (Ph 0) W6) (W6 0) (-1) + H (Lf (Ph 2) W6) (W6 2) 1 + H (Lf (Ph 3) W6) (W6 3) 1 + H (Lf (Ph 5) W6) (W6 5) (-1) + H (Lf (Ph 4) W6) (W6 4) (-1) = H (Lf (Ph 0) W6) (W6 0) (-1) + H (Lf (Ph 1) W6) (W6 1) (-1) + H (Lf (Ph 2) W6) (W6 2) 1 + H (Lf (Ph 3) W6) (W6 3) 1 + H (Lf (Ph 4) W6) (W6 4) (-1) + H (Lf (Ph 5) W6) (W6 5) (-1) -/ ring
    have x (i) := s fun f w _ => f y*nr w i y
    --> x : ∀ (i : I9), ∑ p ∈ range 6, Lf (Ph p) (fun p => W6 (swp p)) y * nr (W6 (swp p)) i y = ∑ p ∈ range 6, Lf (Ph p) W6 y * nr (W6 p) i y
    simpa only [Inq, a, x, s fun f w q => 2*sc*q*(rr w y)⁻¹ + ∑ i, pd f i y * nr w i y + 2*(w ⬝ᵥ w)*((rr w y)⁻¹ * f y)] using I
  have w (p : Fin 6) : W6 p = ww p := congrArg ww (Fin.ext (Nat.mod_eq_of_lt p.2))
  have q (p : Fin 6) : chq p = qq p := by fin_cases p <;> rfl
  simpa only [Inq, Finset.sum_range, w, q, Vp, Finset.mul_sum, sum_add_distrib, mul_assoc, add_assoc] using I
end S
end

open MeasureTheory Real Filter Topology Matrix
noncomputable section
namespace S
open Finset Numerics
def mx3 (M : ℕ → ℕ → ℝ) : M3 := Matrix.of fun a b => M a b
def Jm (M : ℕ → ℕ → ℝ) (a b : ℕ) := M ((b+1)%3) ((a+1)%3)*M ((b+2)%3) ((a+2)%3)-M ((b+1)%3) ((a+2)%3)*M ((b+2)%3) ((a+1)%3)
def dtm (M : ℕ → ℕ → ℝ) := M 0 0*Jm M 0 0+M 0 1*Jm M 1 0+M 0 2*Jm M 2 0
lemma mdet (M) : (mx3 M).det = dtm M := by simp [det_fin_three, mx3, dtm, Jm]; /-> ⊢ M 0 0 * M 1 1 * M 2 2 - M 0 0 * M 1 2 * M 2 1 - M 0 1 * M 1 0 * M 2 2 + M 0 1 * M 1 2 * M 2 0 + M 0 2 * M 1 0 * M 2 1 - M 0 2 * M 1 1 * M 2 0 = M 0 0 * (M 1 1 * M 2 2 - M 1 2 * M 2 1) + M 0 1 * (M 1 2 * M 2 0 - M 1 0 * M 2 2) + M 0 2 * (M 1 0 * M 2 1 - M 1 1 * M 2 0) -/ ring
lemma minv (M) : (mx3 M)⁻¹ = mx3 fun a b => Jm M a b/dtm M := by
  rw [Matrix.inv_def, mdet, adjugate_fin_three]
  ext a b; /-> a b : Fin 3  ⊢ (long) -/ fin_cases a <;> fin_cases b <;> simp [mx3, Jm] <;> ring
def Wv (p : ℕ) : V3 := fun a => wv p a
lemma kdk : kd 0 = kk 0 ∧ kd 1 = kk 1 ∧ kd 2 = kk 2 := ⟨rfl, rfl, rfl⟩
lemma Wvw (p : Fin 6) : Wv p = ww p := by
  ext a; /-> a : Fin 3  ⊢ Wv (↑p) a = ww p a -/ fin_cases p <;> fin_cases a <;> rfl
lemma Wv0 {p} (h : p ∈ range 6) : Wv p ≠ 0 := Wvw ⟨p, mem_range.1 h⟩ ▸ ww0 _
def Am (h i : ℕ) := mx3 (AA h i)
lemma Amp (F : Facts) (h) {i} (hi : i ∈ range nb) : (Am h i).PosDef := by
  obtain ⟨a, b, c, d, e, f⟩ := F.2.2.2.2.2.2.2.2.1 i (mem_range.1 hi)
  --> a : 0 < Lw i 0 0;  b : 0 < Lw i 1 1;  c : 0 < Lw i 2 2;  d : Lw i 0 1 = 0;  e : Lw i 0 2 = 0
  --> f : Lw i 1 2 = 0
  let L := mx3 fun a b => sgn h a*Lw i a b
  have : Am h i = L * Lᴴ := by ext a b; simp [Am, L, mx3, AA, Matrix.mul_apply, Fin.sum_univ_three, sum_range_succ]; /-> a b : Fin 3  ⊢ sgn h ↑a * sgn h ↑b * (Lw i (↑a) 0 * Lw i (↑b) 0 + Lw i (↑a) 1 * Lw i (↑b) 1 + Lw i (↑a) 2 * Lw i (↑b) 2) = sgn h ↑a * Lw i (↑a) 0 * (sgn h ↑b * Lw i (↑b) 0) + sgn h ↑a * Lw i (↑a) 1 * (sgn h ↑b * Lw i (↑b) 1) + sgn h ↑a * Lw i (↑a) 2 * (sgn h ↑b * Lw i (↑b) 2) -/ ring
  rw [this]
  --> ⊢ (L * Lᴴ).PosDef
  refine .mul_conjTranspose_self _ (vecMul_injective_of_isUnit ((isUnit_iff_isUnit_det _).2 ?_))
  --> ⊢ IsUnit (det L)
  by_cases z : h = 1 <;> simp [L, mx3, det_fin_three, d, e, f, a.ne', b.ne', c.ne', sgn, z]
lemma dsq (u v : V3) : (u ⬝ᵥ v)^2 = -∑ p : Fin 6, (∑ a : Fin 3, du (shr p p) a*u a)*(∑ a : Fin 3, du (snd p) a*u a)*(ww p ⬝ᵥ v)^2 := by
  have e : u ⬝ᵥ v = ∑ a, kk a^2/kq a*(u a*v a) := sum_congr rfl fun a _ => by rw [kk2, div_self (kq0 a).ne', one_mul]
  rw [e]
  --> ⊢ (∑ a, kk a ^ 2 / kq a * (u a * v a)) ^ 2 = …
  simp [Fin.sum_univ_six, Fin.sum_univ_three, dotProduct, du, shr, Numerics.snd, yv, Numerics.im, kdk, ww, wr, kq, UU, mu, muu]
  ring
def cof (e : ℝ) (h i p : ℕ) : V3 := ![(tr3 h i-e)/6, ap h i p, chq p]
def pog (c : ℕ → V3) (A : M3) (y : E) := ∑ p ∈ range 6, 1 * ∑ k, c p k * (fk k (sn (Wv p) (co y))*gA A y)
lemma rpot (e h i y) : pog (cof e h i) (Am h i) y = rA e (Am h i) y := by
  have a (p) : ap h i p = 2*∑ k, (∑ a : Fin 3, du (shr p p) a*Am h i k a)*(∑ a : Fin 3, du (snd p) a*Am h i k a) := by
    simp [ap, Am, mx3, sum_range_succ, Fin.sum_univ_three]; ring
  have b : 2*∑ a, sn (Am h i a) (co y) = -∑ p : Fin 6, ap h i p*sn (ww p) (co y) := by
    have this (x z : Fin 6 → Fin 3 → ℝ) : 2*∑ a, ∑ k, -∑ p, x p a*z p k = -∑ p, (2*∑ a, x p a)*∑ k, z p k := by simp only [Fin.sum_univ_six, Fin.sum_univ_three]; ring
    simp only [sn, fun a => dsq (Am h i a), a]; /-> ⊢ 2 * ∑ a, ∑ x, -∑ p, ((∑ a_1, du (shr ↑p ↑p) ↑a_1 * Am h i a a_1) * ∑ a_1, du (snd ↑p) ↑a_1 * Am h i a a_1) * (ww p ⬝ᵥ co y x) ^ 2 = -∑ p, (2 * ∑ k, (∑ a, du (shr ↑p ↑p) ↑a * Am h i k a) * ∑ a, du (snd ↑p) ↑a * Am h i k a) * ∑ k, (ww p ⬝ᵥ co y k) ^ 2 -/ exact this _ _
  have c : tr3 h i = 3*∑ a, Am h i a a := by rw [tr3, Finset.sum_range]; /-> ⊢ 3 * ∑ i_1, AA h i ↑i_1 ↑i_1 = 3 * ∑ a, Am h i a a -/ rfl
  have d (p : Fin 6) : chq p = qq p := by fin_cases p <;> rfl
  rw [rA, b, ← c, pog, Finset.sum_range]
  --> ⊢ ∑ i_1, 1 * ∑ k, cof e h i (↑i_1) k * (fk k (sn (Wv ↑i_1) (co y)) * gA (Am h i) y) = (tr3 h i - e - -∑ p, ap h i ↑p * sn (ww p) (co y) + Vp y) * gA (Am h i) y
  simp only [Wvw, cof, d, Vp]
  --> ⊢ ∑ x, 1 * ∑ x_1, ![(tr3 h i - e) / 6, ap h i ↑x, qq x] x_1 * (fk x_1 (sn (ww x) (co y)) * gA (Am h i) y) = (… + ∑ p, qq p * (rr (ww p) y)⁻¹) * gA (Am h i) y
  simp [Fin.sum_univ_six, Fin.sum_univ_three, fk, rr]; ring
def num (a b : ℕ → V3) (x y : ℕ → ℝ) (c : ℕ → ℕ → ℝ) := (∑ p ∈ range 6, ∑ k, a p k*m1 k (x p))*(∑ p ∈ range 6, ∑ k, b p k*m1 k (y p)) + ∑ p ∈ range 6, ∑ q ∈ range 6, ∑ k, ∑ l, a p k*b q l*cv k l (x p) (y q) (c p q)
lemma potJ {A B M : M3} (hA : A.PosDef) (hB : B.PosDef) (s : ℝ) (hM : M = A+B+s^2 • (A*B)) (a b) : HJ s (pog a A) (pog b B)
    (Z9*Z9*(num a b (fun p => (Wv p+s^2 • B *ᵥ Wv p) ⬝ᵥ M⁻¹ *ᵥ Wv p) (fun p => (Wv p+s^2 • A *ᵥ Wv p) ⬝ᵥ Wv p ᵥ* M⁻¹) (fun p q => Wv q ⬝ᵥ M⁻¹ *ᵥ Wv p)/(M.det*√M.det))) := by
  refine (HJ.sum (fun _ => 1) (fun _ => 1) fun p hp q hq => HJ.sum (a := univ) (b := univ) (a p) (b q) fun k _ l _ => (gauJ hA hB s hM (Wv0 hp) (Wv0 hq) k l).1).cg (fun _ => rfl) (fun _ => rfl) ?_
  --> ⊢ ∑ i ∈ range 6, ∑ j ∈ range 6, 1 * 1 * ∑ i_1, ∑ j_1, a i i_1 * b j j_1 * (Z9 * Z9 * pw (det M) * (m1 i_1 ((Wv i + s ^ 2 • B *ᵥ Wv i) ⬝ᵥ M⁻¹ *ᵥ Wv i) * m1 j_1 ((Wv j + s ^ 2 • A *ᵥ Wv j) ⬝ᵥ Wv j ᵥ* M⁻¹) + cv i_1 j_1 ((Wv i + s ^ 2 • B *ᵥ Wv i) ⬝ᵥ M⁻¹ *ᵥ Wv i) ((Wv j + s ^ 2 • A *ᵥ Wv j) ⬝ᵥ Wv j ᵥ* M⁻¹) (Wv j ⬝ᵥ M⁻¹ *ᵥ Wv i))) = Z9 * Z9 * …
  rw [div_eq_inv_mul, ← mul_assoc, num, sum_mul_sum, ← sum_add_distrib]
  --> ⊢ … = Z9 * Z9 * (det M * √(det M))⁻¹ * ∑ x ∈ range 6, (∑ j ∈ range 6, (∑ k, a x k * m1 k ((Wv x + s ^ 2 • B *ᵥ Wv x) ⬝ᵥ M⁻¹ *ᵥ Wv x)) * ∑ k, b j k * m1 k ((Wv j + s ^ 2 • A *ᵥ Wv j) ⬝ᵥ Wv j ᵥ* M⁻¹) + ∑ q ∈ range 6, ∑ k, ∑ l, a x k * b q l * cv k l ((Wv x + s ^ 2 • B *ᵥ Wv x) ⬝ᵥ M⁻¹ *ᵥ Wv x) ((Wv q + s ^ 2 • A *ᵥ Wv q) ⬝ᵥ Wv q ᵥ* M⁻¹) (Wv q ⬝ᵥ M⁻¹ *ᵥ Wv x))
  refine sml fun p _ => ?_
  --> p : ℕ;  x✝ : p < 6  ⊢ (long)
  rw [← sum_add_distrib]
  refine sml fun q _ => ?_
  --> q : ℕ;  x✝ : q < 6  ⊢ (long)
  simp only [Fin.sum_univ_three, pw]; ring
lemma cofm (e h i) (x : ℕ → ℝ) : ∑ p ∈ range 6, ∑ k, cof e h i p k*m1 k (x p) = tr3 h i-e+∑ p ∈ range 6, (bp h i p*x p+chq p*kap*(1/√(x p))) := by
  simp [sum_range_succ, Fin.sum_univ_three, cof, m1, bp, ka, kap]; ring
lemma hEH (F : Facts) (e) {i j} (hi : i ∈ range nb) (hj : j ∈ range nb) (h) : HJ 0 (rA e (Am 0 i)) (gA (Am h j)) (Z9*Z9*EH e i h j) := by
  refine (potJ (M := mx3 fun a b => AA 0 i a b+AA h j a b) (Amp F 0 hi) (Amp F h hj) 0 (by ext; simp [Am, mx3]) (cof e 0 i) fun _ => ![1/6,0,0]).cg (rpot _ _ _) (fun y => by simp [pog, Fin.sum_univ_three, fk]) (congrArg _ ?_)
  --> ⊢ (num (cof e 0 i) (fun x => ![1 / 6, 0, 0]) (fun p => (Wv p + 0 ^ 2 • Am h j *ᵥ Wv p) ⬝ᵥ (mx3 fun a b => AA 0 i a b + AA h j a b)⁻¹ *ᵥ Wv p) (fun p => (Wv p + 0 ^ 2 • Am 0 i *ᵥ Wv p) ⬝ᵥ Wv p ᵥ* (mx3 fun a b => AA 0 i a b + AA h j a b)⁻¹) fun p q => Wv q ⬝ᵥ (mx3 fun a b => AA 0 i a b + AA h j a b)⁻¹ *ᵥ Wv p) / (det (mx3 fun a b => AA 0 i a b + AA h j a b) * √(det (mx3 fun a b => AA 0 i a b + AA h j a b))) = EH e i h j
  have this (x y c) : num (cof e 0 i) (fun _ => ![1/6,0,0]) x y c = tr3 0 i-e+∑ p ∈ range 6, (bp 0 i p*x p+chq p*kap/√(x p)) := by
    rw [num, cofm]; /-> ⊢ (tr3 0 i - e + ∑ p ∈ range 6, (bp 0 i p * x p + chq p * kap * (1 / √(x p)))) * ∑ p ∈ range 6, ∑ k, ![1 / 6, 0, 0] k * m1 k (y p) + ∑ p ∈ range 6, ∑ q ∈ range 6, ∑ k, ∑ l, cof e 0 i p k * ![1 / 6, 0, 0] l * cv k l (x p) (y q) (c p q) = … -/ simp [Fin.sum_univ_three, m1, cv, div_eq_mul_inv]
  --> this : ∀ (x y : ℕ → ℝ) (c : ℕ → ℕ → ℝ), num (cof e 0 i) (fun x => ![1 / 6, 0, 0]) x y c = tr3 0 i - e + ∑ p ∈ range 6, (bp 0 i p * x p + chq p * kap / √(x p))
  rw [this, mdet, minv]
  simp only [zero_pow two_ne_zero, zero_smul, add_zero, dotProduct, mulVec, Fin.sum_univ_three]
  rfl
lemma hEJ (F : Facts) (n) {i j} (hi : i ∈ range nb) (hj : j ∈ range nb) (h) : HJ (tt n) (rA el (Am 0 i)) (rA el (Am h j)) (Z9*Z9*EJ n i h j) := by
  let M (a b) := AA 0 i a b+AA h j a b+tt n^2*(AA 0 i a 0*AA h j 0 b+AA 0 i a 1*AA h j 1 b+AA 0 i a 2*AA h j 2 b)
  have hM : mx3 M = Am 0 i+Am h j+tt n^2 • (Am 0 i*Am h j) := by ext; /-> i✝ j✝ : Fin 3  ⊢ mx3 M i✝ j✝ = (Am 0 i + Am h j + tt n ^ 2 • (Am 0 i * Am h j)) i✝ j✝ -/ simp [M, Am, mx3, Matrix.mul_apply, Fin.sum_univ_three]
  refine (potJ (Amp F 0 hi) (Amp F h hj) _ hM (cof el 0 i) (cof el h j)).cg (rpot _ _ _) (rpot _ _ _) (congrArg _ ?_)
  --> ⊢ (num (cof el 0 i) (cof el h j) (fun p => (Wv p + tt n ^ 2 • Am h j *ᵥ Wv p) ⬝ᵥ (mx3 M)⁻¹ *ᵥ Wv p) (fun p => (Wv p + tt n ^ 2 • Am 0 i *ᵥ Wv p) ⬝ᵥ Wv p ᵥ* (mx3 M)⁻¹) fun p q => Wv q ⬝ᵥ (mx3 M)⁻¹ *ᵥ Wv p) / (det (mx3 M) * √(det (mx3 M))) = EJ n i h j
  have this (x y : ℕ → ℝ) (c c' : ℕ → ℕ → ℝ) (d : ℝ) (hc : ∀ p q, c p q = d*c' p q) (P : ∀ p ∈ range 6, 0 < x p ∧ 0 < y p) (H : n = 0 → ∀ p ∈ range 6, c p p*(1/√(x p))*(1/√(y p)) = 1) : ∑ p ∈ range 6, ∑ q ∈ range 6, ∑ k, ∑ l, cof el 0 i p k*cof el h j q l*cv k l (x p) (y q) (c p q) = ∑ p ∈ range 6, ∑ q ∈ range 6,
      let z := if n = 0 ∧ p = q then 1 else c' p q*(d*(1/√(x p)))*(1/√(y q))
      z*z*((2*(bp 0 i p*x p)-chq p*kap*(1/√(x p)))*third*(bp h j q*y q)-bp 0 i p*x p*third*(chq q*kap*(1/√(y q))))+chq p*kap*(1/√(x p))*(chq q*kap*(1/√(y q)))*(asq z-1) := by
    refine sum_congr rfl fun p hp => sum_congr rfl fun q hq => ?_
    --> p : ℕ;  hp : p ∈ range 6;  q : ℕ;  hq : q ∈ range 6
    --> ⊢ ∑ k, ∑ l, cof el 0 i p k * cof el h j q l * cv k l (x p) (y q) (c p q) = let z := if n = 0 ∧ p = q then 1 else c' p q * (d * (1 / √(x p))) * (1 / √(y q)); z * z * ((2 * (bp 0 i p * x p) - chq p * kap * (1 / √(x p))) * third * (bp h j q * y q) - bp 0 i p * x p * third * (chq q * kap * (1 / √(y q)))) + chq p * kap * (1 / √(x p)) * (chq q * kap * (1 / √(y q))) * (asq z - 1)
    rw [← mul_assoc (c' p q), mul_comm (c' p q), ← hc, ite_eq_right_iff.2 fun k : n = 0 ∧ p = q => by rw [← k.2, H k.1 p hp]]
    --> ⊢ … = let z := c p q * (1 / √(x p)) * (1 / √(y q)); …
    simp [Fin.sum_univ_three, cof, cv, show asq = asn from rfl, show kap = ka from rfl, bp, third]
    have sq {x : ℝ} (h : 0 < x) : ∃ u, 0 < u ∧ x = u^2 := ⟨_, sqrt_pos.2 h, (sq_sqrt h.le).symm⟩
    obtain ⟨u, u0, hu⟩ := sq (P p hp).1
    --> u : ℝ;  u0 : 0 < u;  hu : x p = u ^ 2  ⊢ (long)
    obtain ⟨v, v0, hv⟩ := sq (P q hq).2
    --> v : ℝ;  v0 : 0 < v;  hv : y q = v ^ 2  ⊢ (long)
    rw [hu, hv, sqrt_sq u0.le, sqrt_sq v0.le]
    generalize asn _ = w
    --> w : ℝ  ⊢ (long)
    field_simp; /-> ⊢ ap 0 i p * c p q ^ 2 * (ap h j q * 3 * v ^ 3 + -(chq q * ka)) * u ^ 3 + ka * v ^ 2 * chq p * (-(ap h j q * c p q ^ 2 * v) + 2 * chq q * ka * u ^ 2 * (w - 1)) = c p q ^ 2 * (ap h j q * v ^ 3 * (ap 0 i p * 3 * u ^ 3 - ka * chq p) - ap 0 i p * chq q * ka * u ^ 3) + 2 * chq q * ka ^ 2 * v ^ 2 * chq p * u ^ 2 * (w - 1) -/ ring
  have mi : (mx3 M)⁻¹ = (1/dtm M) • mx3 (Jm M) := by rw [minv]; ext; /-> i✝ j✝ : Fin 3  ⊢ mx3 (fun a b => Jm M a b / dtm M) i✝ j✝ = ((1 / dtm M) • mx3 (Jm M)) i✝ j✝ -/ simp [mx3, div_eq_inv_mul]
  rw [num, cofm, cofm, this _ _ (fun p q => Wv q ⬝ᵥ (mx3 M)⁻¹ *ᵥ Wv p) (fun p q => Wv q ⬝ᵥ mx3 (Jm M) *ᵥ Wv p) (1/dtm M) (fun p q => by rw [mi, smul_mulVec, dotProduct_smul, smul_eq_mul])]
  · rw [mdet, mi]
    simp only [smul_mulVec, vecMul_smul, dotProduct_smul]
    simp only [dotProduct, mulVec, vecMul, Fin.sum_univ_three, Pi.add_apply, Pi.smul_apply, smul_eq_mul]
    rfl
  --> ⊢ ∀ p ∈ range 6, 0 < … ∧ 0 < …
  · exact fun p hp => (gauJ (Amp F 0 hi) (Amp F h hj) _ hM (Wv0 hp) (Wv0 hp) 0 0).2
  --> ⊢ n = 0 → ∀ p ∈ range 6, Wv p ⬝ᵥ (mx3 M)⁻¹ *ᵥ Wv p * (1 / √((Wv p + tt n ^ 2 • Am h j *ᵥ Wv p) ⬝ᵥ (mx3 M)⁻¹ *ᵥ Wv p)) * (1 / √((Wv p + tt n ^ 2 • Am 0 i *ᵥ Wv p) ⬝ᵥ Wv p ᵥ* (mx3 M)⁻¹)) = 1
  · intro z p hp
    --> z : n = 0;  p : ℕ;  hp : p ∈ range 6
    have t : tt n = 0 := if_pos z
    simp only [t, zero_pow two_ne_zero, zero_smul, add_zero] at hM ⊢
    --> hM : mx3 M = Am 0 i + Am h j
    --> ⊢ Wv p ⬝ᵥ (mx3 M)⁻¹ *ᵥ Wv p * (1 / √(Wv p ⬝ᵥ (mx3 M)⁻¹ *ᵥ Wv p)) * (1 / √(Wv p ⬝ᵥ Wv p ᵥ* (mx3 M)⁻¹)) = 1
    have := ((Amp F 0 hi).add (Amp F h hj)).inv.dotProduct_mulVec_pos (Wv0 hp)
    --> this : 0 < star (Wv p) ⬝ᵥ (Am 0 i + Am h j)⁻¹ *ᵥ Wv p
    rw [star_trivial, ← hM] at this
    --> this : 0 < Wv p ⬝ᵥ (mx3 M)⁻¹ *ᵥ Wv p
    rw [dotProduct_comm _ (_ ᵥ* _), ← dotProduct_mulVec, mul_assoc, div_mul_div_comm, mul_self_sqrt this.le]
    --> ⊢ Wv p ⬝ᵥ (mx3 M)⁻¹ *ᵥ Wv p * (1 * 1 / Wv p ⬝ᵥ (mx3 M)⁻¹ *ᵥ Wv p) = 1
    field_simp
def lc (f : ℕ → ℕ → E → ℝ) (y : E) := ∑ i ∈ range nb, cf i * ∑ h ∈ range 2, 1 * f h i y
lemma tot {s} {f g : ℕ → ℕ → E → ℝ} {X : ℕ → ℕ → ℕ → ℝ} (hf : ∀ i y, f 1 i y = f 0 i (sw y)) (hg : ∀ i y, g 1 i y = g 0 i (sw y))
    (H : ∀ {i j}, i ∈ range nb → j ∈ range nb → ∀ h, HJ s (f 0 i) (g h j) (Z9*Z9*X i h j))
    (sy : ∀ {i j}, i ∈ range nb → j ∈ range nb → ∀ h, JJ s (f 0 i) (g h j) = JJ s (f h j) (g 0 i)) :
    HJ s (lc f) (lc g) (2*Z9*Z9*∑ i ∈ range nb, ∑ j ∈ range (i+1), (if j = i then 1 else 2)*(cf i*cf j*∑ h ∈ range 2, X i h j)) := by
  have a {i j} (hi : i ∈ range nb) (hj : j ∈ range nb) : HJ s (f 1 i) (g 0 j) (Z9*Z9*X i 1 j) := (H hi hj 1).swap.cg (by simp [hf]) (by simp [hg, swsw]) rfl
  have b {i j} (hi : i ∈ range nb) (hj : j ∈ range nb) : HJ s (f 1 i) (g 1 j) (Z9*Z9*X i 0 j) := (H hi hj 0).swap.cg (by simp [hf]) (by simp [hg]) rfl
  refine (HJ.sum cf cf fun i (hi : i ∈ range nb) j (hj : j ∈ range nb) => HJ.sum (a := range 2) (b := range 2) (f := (f · i)) (g := (g · j)) (v := fun h k => Z9*Z9*X i ((h+k)%2) j) (fun _ => 1) (fun _ => 1) fun h u k v => ?_).cg (fun _ => rfl) (fun _ => rfl) ?_
  --> i : ℕ;  hi : i ∈ range nb;  j : ℕ;  hj : j ∈ range nb;  h : ℕ;  u : h ∈ range 2;  k : ℕ
  --> v : k ∈ range 2  ⊢ HJ s (f h i) (g k j) (Z9 * Z9 * X i ((h + k) % 2) j)
  · rw [Finset.mem_range] at u v
    --> u : h < 2;  v : k < 2
    interval_cases h <;> interval_cases k
    --> u v : 0 < 2  ⊢ HJ s (f 0 i) (g 0 j) (Z9 * Z9 * X i ((0 + 0) % 2) j)
    exacts [H hi hj 0, H hi hj 1, a hi hj, b hi hj]
  --> ⊢ ∑ i ∈ range nb, ∑ j ∈ range nb, cf i * cf j * ∑ i_1 ∈ range 2, ∑ j_1 ∈ range 2, 1 * 1 * (Z9 * Z9 * X i ((i_1 + j_1) % 2) j) = 2 * Z9 * Z9 * …
  rw [← tri]
  --> ⊢ (∑ p ∈ range nb, ∑ q ∈ range (p + 1), if p = q then cf p * cf q * ∑ i ∈ range 2, ∑ j ∈ range 2, 1 * 1 * (Z9 * Z9 * X p ((i + j) % 2) q) else cf p * cf q * ∑ i ∈ range 2, ∑ j ∈ range 2, 1 * 1 * (Z9 * Z9 * X p ((i + j) % 2) q) + cf q * cf p * ∑ i ∈ range 2, ∑ j ∈ range 2, 1 * 1 * (Z9 * Z9 * X q ((i + j) % 2) p)) = …
  refine sml fun i hi => sml fun j hj => ?_
  --> i : ℕ;  hi : i < nb;  j : ℕ;  hj : j < i + 1
  --> ⊢ (if i = j then cf i * cf j * ∑ i_1 ∈ range 2, ∑ j_1 ∈ range 2, 1 * 1 * (Z9 * Z9 * X i ((i_1 + j_1) % 2) j) else cf i * cf j * ∑ i_1 ∈ range 2, ∑ j_1 ∈ range 2, 1 * 1 * (Z9 * Z9 * X i ((i_1 + j_1) % 2) j) + cf j * cf i * ∑ i_1 ∈ range 2, ∑ j_1 ∈ range 2, 1 * 1 * (Z9 * Z9 * X j ((i_1 + j_1) % 2) i)) = 2 * Z9 * Z9 * ((if j = i then 1 else 2) * …)
  have hj : j ∈ range nb := mem_range.2 (by omega)
  have hi := mem_range.2 hi
  --> hi : i ∈ range nb
  have p := (H hi hj 0).2.symm.trans ((sy hi hj 0).trans (H hj hi 0).2)
  --> p : Z9 * Z9 * X i 0 j = Z9 * Z9 * X j 0 i
  have q := (H hi hj 1).2.symm.trans ((sy hi hj 1).trans (a hj hi).2)
  --> q : Z9 * Z9 * X i 1 j = Z9 * Z9 * X j 1 i
  simp only [sum_range_succ, sum_range_zero, Nat.reduceAdd, Nat.reduceMod, ← p, ← q, eq_comm (a := j)]
  split <;> ring
lemma gsw (i y) : gA (Am 1 i) y = gA (Am 0 i) (sw y) := by
  unfold gA; congr 2
  --> ⊢ qf (Am 1 i) (co y) = qf (Am 0 i) (co (sw y))
  simp [qf, Am, mx3, AA, sgn, dotProduct, mulVec, Fin.sum_univ_three, sw, sg]; ring
lemma rsw (e i y) : rA e (Am 1 i) y = rA e (Am 0 i) (sw y) := by
  rw [rA, rA, gsw, Vp_sw]; congr 2
  --> ⊢ 3 * ∑ a, Am 1 i a a - e - 2 * ∑ a, sn (Am 1 i a) (co y) = 3 * ∑ a, Am 0 i a a - e - 2 * ∑ a, sn (Am 0 i a) (co (sw y))
  simp only [sn, Am, mx3, AA, dotProduct, Fin.sum_univ_three, of_apply]
  simp [sgn, sw, sg]; ring
lemma rint (F : Facts) (e h) {i} (hi : i ∈ range nb) : Integrable (rA e (Am h i)) := by
  rw [← funext (rpot e h i)]
  --> ⊢ Integrable (pog (cof e h i) (Am h i)) volume
  refine integrable_finset_sum _ fun p hp => .const_mul (integrable_finset_sum _ fun k _ => .const_mul ?_ _) _
  --> p : ℕ;  hp : p ∈ range 6;  k : Fin 3;  x✝ : k ∈ univ
  --> ⊢ Integrable (fun x => fk k (sn (Wv p) (co x)) * gA (Am h i) x) volume
  simpa only [show ∀ x, fk 0 x = 1 from fun _ => rfl, one_mul] using (dec_gA (Amp F h hi)).fk (Wv0 hp) (Wv0 hp) k 0
lemma fin2 (F : Facts) (C : Cert sc rho om) : Claim elo ∧ ¬Claim eup := by
  obtain ⟨-, N, G, ⟨a0, c0, g0, g1, s1, ur, hc⟩, U, L, -⟩ := F.2.2.2.2.2.2.2.2
  --> N : ∀ j < nn, 0 ≤ na (j + 1) ∧ 0 < ns j
  --> G : ∀ k < ng, 1 ≤ (na 0 + ∑ j ∈ range nn, na (j + 1) * rexp (-(ns j ^ 2 / 2) * gx (k + 1))) * (gx k + cc)
  --> a0 : 0 ≤ na 0;  c0 : 0 < cc;  g0 : gx 0 = 0;  g1 : 1 ≤ na 0 * (gx ng + cc);  s1 : 1 < sc
  --> ur : sc * eu ≤ rho;  hc : (sc - 1) * cc ≤ rho - sc * el;  U : QH eu < 0
  --> L : sc * ∑ n ∈ range (nn + 1), na n * QJ n ≤ (sc - 1) * QH el
  let g := lc fun h i => gA (Am h i)
  let r (e) := lc fun h i => rA e (Am h i)
  have Z := Z9p
  --> Z : 0 < Z9
  have cd {n} (i) : ContDiff ℝ n fun y => ∑ h ∈ range 2, 1 * gA (Am h i) y := ContDiff.sum fun _ _ => contDiff_const.mul (cd_gA _)
  have R (e) : Res e g (r e) := Res.sum cf cd fun i hi => Res.sum (fun _ => 1) (fun _ => cd_gA _) fun h _ => resA (Amp F h hi) e
  have Q (e) : Qs 1 e g g = 2*Z9*QH e := by
    have : JJ 0 (r e) g = 2*Z9*Z9*QH e := (tot (f := fun h i => rA e (Am h i)) (g := fun h i => gA (Am h i)) (rsw e) gsw (hEH F e) fun {i j} hi hj h => by
      --> i j : ℕ;  hi : i ∈ range nb;  hj : j ∈ range nb;  h : ℕ
      --> ⊢ JJ 0 (rA e (Am 0 i)) (gA (Am h j)) = JJ 0 (rA e (Am h j)) (gA (Am 0 i))
      have a := resA (Amp F 0 hi) e
      --> a : Res e (gA (Am 0 i)) (rA e (Am 0 i))
      have b := resA (Amp F h hj) e
      --> b : Res e (gA (Am h j)) (rA e (Am h j))
      rw [J0, J0, Nb, Nb, (a.2 _ b.1).2, (b.2 _ a.1).2]
      --> ⊢ Qs 1 e (gA (Am 0 i)) (gA (Am h j)) * Z9 = Qs 1 e (gA (Am h j)) (gA (Am 0 i)) * Z9
      simp only [Qs, Tb, Vb, Nb, mul_comm]).2
    rw [J0, Nb, ((R e).2 _ (R e).1).2] at this
    --> this : Qs 1 e g g * Z9 = 2 * Z9 * Z9 * QH e
    exact mul_right_cancel₀ Z.ne' (by rw [this]; /-> ⊢ 2 * Z9 * Z9 * QH e = 2 * Z9 * QH e * Z9 -/ ring)
  have J (n) (h : 0 ≤ tt n) : HJ (tt n) (r el) (r el) (2*Z9*Z9*QJ n) := tot (f := fun h i => rA el (Am h i)) (g := fun h i => rA el (Am h i)) (rsw el) (rsw el) (hEJ F n) fun hi hj _ => Jsym h (rint F _ _ hi) (rint F _ _ hj)
  have j0 : HJ 0 _ _ _ := J 0 le_rfl
  --> j0 : HJ 0 (r el) (r el) (2 * Z9 * Z9 * QJ 0)
  have i1 : Integrable (r el) := integrable_finset_sum _ fun i hi => .const_mul (integrable_finset_sum _ fun h _ => (rint F _ _ hi).const_mul _) _
  have i2 : Integrable fun y => r el y * r el y := by
    obtain ⟨z, h⟩ := j0.1.prod_left_ae.exists
    --> z : E
    --> h : Integrable (fun x => r el (x, z).1 * r el ((x, z).1 + 0 • (x, z).2) * rexp (-1 * n2 (x, z).2)) volume
    simpa using h.div_const (exp (-1*n2 z))
  have D (f : E → ℝ) := dual i1 i2 nn (fun j => na (j+1)) ns a0 c0 N (f := f) (fun x hx => by
    --> f : E → ℝ;  x : ℝ;  hx : 0 ≤ x
    --> ⊢ 1 ≤ (na 0 + ∑ j ∈ range nn, na (j + 1) * rexp (-(ns j ^ 2 / 2) * x)) * (x + cc)
    have this (k) (hk : k ≤ ng) : gx k ≤ x ∨ 1 ≤ (na 0 + ∑ j ∈ range nn, na (j+1)*exp (-(ns j^2/2)*x))*(x+cc) := by
      induction k with
      --> hk : 0 ≤ ng
      --> ⊢ gx 0 ≤ x ∨ 1 ≤ (na 0 + ∑ j ∈ range nn, na (j + 1) * rexp (-(ns j ^ 2 / 2) * x)) * (x + cc)
      | zero => exact .inl (g0 ▸ hx)
      | succ k ih =>
        --> ih : k ≤ ng → gx k ≤ x ∨ 1 ≤ (na 0 + ∑ j ∈ range nn, na (j + 1) * rexp (-(ns j ^ 2 / 2) * x)) * (x + cc)
        --> hk : k + 1 ≤ ng
        --> ⊢ gx (k + 1) ≤ x ∨ 1 ≤ (na 0 + ∑ j ∈ range nn, na (j + 1) * rexp (-(ns j ^ 2 / 2) * x)) * (x + cc)
        refine (ih (by omega)).elim (fun l => (le_total _ _).imp id fun u => (G k hk).trans ?_) .inr
        --> l : gx k ≤ x;  u : x ≤ gx (k + 1)
        --> ⊢ (na 0 + ∑ j ∈ range nn, na (j + 1) * rexp (-(ns j ^ 2 / 2) * gx (k + 1))) * (gx k + cc) ≤ …
        refine (mul_le_mul_of_nonneg_left (show _ ≤ x+cc by linarith) (add_nonneg a0 (sum_nonneg fun j h => mul_nonneg (N j (mem_range.1 h)).1 (exp_pos _).le))).trans (mul_le_mul_of_nonneg_right ?_ (by positivity))
        --> ⊢ na 0 + ∑ i ∈ range nn, na (i + 1) * rexp (-(ns i ^ 2 / 2) * gx (k + 1)) ≤ na 0 + …
        exact add_le_add le_rfl (sum_le_sum fun j h => mul_le_mul_of_nonneg_left (exp_le_exp.2 (by nlinarith only [u, sq_nonneg (ns j)])) (N j (mem_range.1 h)).1)
    refine (this _ le_rfl).elim (fun l => ?_) id
    --> l : gx ng ≤ x
    have : 0 ≤ ∑ j ∈ range nn, na (j+1)*exp (-(ns j^2/2)*x) := sum_nonneg fun j h => mul_nonneg (N j (mem_range.1 h)).1 (exp_pos _).le
    nlinarith only [this, l, g1, a0, hx, c0])
  --> D : ∀ (f : E → ℝ), Gd f → ∀ (t : ℝ), 0 ≤ t ^ 2 * ((na 0 * JJ 0 (r el) (r el) + ∑ j ∈ range nn, na (j + 1) * JJ (ns j) (r el) (r el)) / Z9) + 2 * t * Nb (r el) f + (Tb f f / 2 + cc * Nb f f)
  have u : Qs 1 eu g g < 0 := by rw [Q]; /-> ⊢ 2 * Z9 * QH eu < 0 -/ exact mul_neg_of_pos_of_neg (by positivity) U
  refine final (f := g) (fun f hf ev => temple (e := el) (R := 2*Z9*∑ n ∈ range (nn+1), na n*QJ n) F.2.2.2.2.1.2.2.2 C s1 (R 0).1 (fun y => by simp [g, lc, gA, qf, mulVec_neg]) u ur hc (fun f hf t => ?_) (by rw [Q]; nlinarith only [L, Z]) hf ev) (ContDiff.sum fun i _ => contDiff_const.mul (cd i)) (R 0).1 (fun y => by simp [g, lc, sum_range_succ, gsw, swsw, add_comm]) u
  --> hf✝ : Gd f✝;  ev : Ev f✝;  f : E → ℝ;  hf : Gd f;  t : ℝ
  --> ⊢ 0 ≤ t ^ 2 * (2 * Z9 * ∑ n ∈ range (nn + 1), na n * QJ n) + 2 * t * Qs 1 el g f + (Tb f f / 2 + cc * Nb f f)
  have := D f hf t
  --> this : 0 ≤ t ^ 2 * ((na 0 * JJ 0 (r el) (r el) + ∑ j ∈ range nn, na (j + 1) * JJ (ns j) (r el) (r el)) / Z9) + 2 * t * Nb (r el) f + (Tb f f / 2 + cc * Nb f f)
  rw [show JJ 0 _ _ = _ from j0.2, show Nb (r el) f = _ from ((R el).2 f hf).2, sml (a := 2*Z9*Z9) (g := fun j => na (j+1)*QJ (j+1)) fun j h => by rw [show JJ (ns j) _ _ = _ from (J (j+1) (N j h).2.le).2]; ring] at this
  --> this : 0 ≤ t ^ 2 * ((na 0 * (2 * Z9 * Z9 * QJ 0) + 2 * Z9 * Z9 * ∑ i ∈ range nn, na (i + 1) * QJ (i + 1)) / Z9) + 2 * t * Qs 1 el g f + (Tb f f / 2 + cc * Nb f f)
  refine this.trans_eq ?_
  --> ⊢ t ^ 2 * ((na 0 * (2 * Z9 * Z9 * QJ 0) + 2 * Z9 * Z9 * ∑ i ∈ range nn, na (i + 1) * QJ (i + 1)) / Z9) + 2 * t * Qs 1 el g f + (Tb f f / 2 + cc * Nb f f) = …
  rw [sum_range_succ']; congr 3; field_simp; /-> ⊢ na 0 * QJ 0 + ∑ x ∈ range nn, na (x + 1) * QJ (x + 1) = ∑ x ∈ range nn, na (x + 1) * QJ (x + 1) + na 0 * QJ 0 -/ ring
end S
end


theorem main : Facts → Claim (-539.2145140507) ∧ ¬Claim (-539.2141935666) := by
  intro F
  --> F : Facts
  obtain ⟨a, b⟩ := S.fin2 F (S.cert F)
  --> a : Claim Numerics.elo;  b : ¬Claim Numerics.eup
  obtain ⟨c, d⟩ := F.2.2.2.2.2.2.2.2.2.2.2.2.2.2.2.2.2.2.1
  --> c : -539.2145140507 ≤ Numerics.elo;  d : Numerics.eup ≤ -539.2141935666
  exact ⟨le_trans c a, fun h => b (le_trans d h)⟩
```
